# Critical point of an anisotropic Ising model in three dimensions: bounds proved in Lean

## Problem

The ferromagnetic Ising model on Z³ has nearest-neighbour couplings 1, 3/4 and 1/2 along the three axes, and no field. A configuration σ of spins ±1 has weight exp(β Σ J σ(x) σ(y)), summed over the bonds. The number is the critical inverse temperature: the infimum of the β at which the spontaneous magnetisation is positive. It is less than 1.

## Result

The exact value is between 0.297296 and 0.303467. The gap is 2% of its size.

## The claim in Lean 4

```lean
import Mathlib

namespace Problem

noncomputable section

abbrev Site := Fin 3 → ℤ

def box (n : ℕ) : Finset Site := Fintype.piFinset fun _ => Finset.Icc (-(n : ℤ)) n

def coupling : Fin 3 → ℝ := ![1, 3 / 4, 1 / 2]

/-- A configuration is given by its set `S` of minus spins. -/
def spin (S : Finset Site) (x : Site) : ℝ := if x ∈ S then -1 else 1

/-- The sum includes every bond that touches `box n`. -/
def weight (β : ℝ) (n : ℕ) (S : Finset Site) : ℝ :=
  Real.exp (β * ∑ x ∈ box (n + 1), ∑ i : Fin 3, coupling i * spin S x * spin S (x + Pi.single i 1))

/-- The mean spin at the origin, when all spins outside `box n` are plus. -/
def magnetisation (β : ℝ) (n : ℕ) : ℝ :=
  (∑ S ∈ (box n).powerset, spin S 0 * weight β n S) / ∑ S ∈ (box n).powerset, weight β n S

def Ordered (β : ℝ) : Prop := ∃ c : ℝ, 0 < c ∧ ∀ n, c ≤ magnetisation β n

end

end Problem

noncomputable def value : ℝ :=
  sInf (insert 1 {β : ℝ | 0 ≤ β ∧ Problem.Ordered β})

def Lower (b : ℝ) : Prop := b ≤ value

def Upper (b : ℝ) : Prop := value ≤ b
```

## Numerical facts for the lower bound

These assertions were checked in ball arithmetic. The proof assumes them, as the proposition `Facts` about exact real numbers, with their definitions in the namespace `Numerics`. A body of `...` stands for an array in the certificate.

```python
def OB(i: Nat) -> Real: ...
def SC(i: Nat) -> Real: ...
def DT(i: Nat) -> Real: ...
def GS(i: Nat, j: Nat) -> Nat: ...
def GZ(i: Nat) -> Real: ...
def BT(i: Nat) -> Nat: ...
def AX(i: Nat) -> Nat: ...
def LEN(i: Nat, j: Nat) -> Nat: ...
def OP(i: Nat, j: Nat, k: Nat, l: Nat) -> Nat: ...
def DS(i: Nat, j: Nat) -> Nat: ...
def DL(i: Nat) -> Nat: ...
def DC(i: Nat, j: Nat) -> Real: ...
def DG(i: Nat) -> Nat: ...
def FB(i: Nat, j: Nat) -> Real: ...
def CC(i: Nat, j: Nat, k: Nat, l: Nat) -> Real: ...
def UU(i: Nat, j: Nat, k: Nat) -> Real: ...
def ZI(i: Nat, j: Nat) -> Nat: ...
def ZR(i: Nat) -> Nat: ...
def ZD(i: Nat, j: Nat) -> Nat: ...
def AA(i: Nat) -> Real: ...
def SG(i: Nat) -> Real: ...
def PM(i: Nat, j: Nat) -> Nat: ...
def EX(i: Nat) -> Nat: ...
def PAR(i: Nat) -> Nat: ...
NB = PAR(0)
NO = PAR(1)
ND = PAR(2)
HD = PAR(3)
FD = PAR(4)
D0 = PAR(5)
NU = PAR(6)
NF = PAR(7)
NS = PAR(8)
MM = PAR(9)
@table(3)
def T1(a: Nat) -> Real: return 1-2/(exp(2*(0.297296*((4-a)/4)))+1)
@table(3)
def TH(a: Nat) -> Real: return T1(a)+DT(a)
@table(3)
def CT(a: Nat) -> Real: return TH(a)+1/TH(a)
def sgn(n: Nat) -> Real: return 1 if n%2==0 else -1
def dg(n: Nat, u: Nat, a: Nat) -> Nat: return u%n if a==0 else u//n%n if a==1 else u//n//n
# Gram matrices from low rank factors
def unzig(x: Nat) -> Real: return sgn(x)*(x//2)
@table(PAR(10))
def ZF(e: Nat) -> Real: return unzig(sum(ZD(k,e)*256**k for k in range(6)))*SC(0)
def gram(m: Nat, i: Nat, j: Nat) -> Real: return (SC(1) if i==j else 0)+(0 if ZI(m,i)*ZI(m,j)==0 else sum(ZF(ZI(m,i)+r)*ZF(ZI(m,j)+r) for r in range(ZR(m))))
@table(NB,2,4,NO,NO)
def ZL(b: Nat, k: Nat, x: Nat, i: Nat, j: Nat) -> Real: return 0 if i<j else gram(32+b*8+k*4+x,i,j)
@table(32,HD*HD*HD,HD*HD*HD)
def ZT(f: Nat, i: Nat, j: Nat) -> Real: return 0 if i<j else gram(f,i,j)
assert all(psd(NO,lambda i,j:ZL(b,k,x,max(i,j),min(i,j))) for b in range(NB) for k in range(2) for x in range(4))
assert all(psd(HD*HD*HD,lambda i,j:ZT(f,max(i,j),min(i,j))) for f in range(32))
# Two-point sector: products of the vectors UU are expanded in the basis FF
@table(FD,NF)
def FF(i: Nat, r: Nat) -> Real: return (1 if r==i else 0) if i<D0 else FB(i,r)
@table(FD)
def FN(i: Nat) -> Real: return sum(abs(FF(i,r)) for r in range(NF))
def nd(t: Nat) -> Nat: return 2 if t==2 else 1
def ps(t: Nat, d: Nat, n: Nat) -> Nat: return 2*NU-n if t<2 else 2*NU+n+d-1 if t==2 else 2*NU+n
def win(t: Nat, b: Nat, o: Nat, r: Nat, c: Real) -> Real: return c*UU(t,b,r-o) if o<=r and r<o+NU else 0
@table(HD,HD,4,4*NU+1)
def CV(a: Nat, b: Nat, t: Nat, r: Nat) -> Real: return sum(sgn(d)*sum(win(t,b,ps(t,d,n),r,UU(t,a,n)) for n in range(NU)) for d in range(nd(t)))
def df(a: Nat, b: Nat, t: Nat, r: Nat) -> Real: return CV(a,b,t,r)-(sum(CC(t,a,b,i)*FF(i,r-2*NU) for i in range(FD)) if 2*NU<=r and r<2*NU+NF else 0)
@table(HD,HD,4)
def UB(a: Nat, b: Nat, t: Nat) -> Real: return sum(abs(CV(a,b,t,r)) for r in range(4*NU+1))
@table(HD,HD,4)
def UE(a: Nat, b: Nat, t: Nat) -> Real: return sum(abs((df(a,b,t,r)+df(a,b,t,4*NU-r))/2) for r in range(4*NU+1))
@table(HD,HD,4)
def U0(a: Nat, b: Nat, t: Nat) -> Real: return sum(UU(t,a,n)*UU(t,b,n) if t<2 or t==2 and n==0 else 0 for n in range(NU))
def ty(f: Nat, a: Nat) -> Nat: return f//2**a%2+(2 if a==f//8 else 0)
@table(32,HD*HD,HD*HD,FD)
def Q1(f: Nat, i: Nat, j: Nat, z: Nat) -> Real: return sum(ZT(f,max(i*HD+a,j*HD+b),min(i*HD+a,j*HD+b))*CC(ty(f,2),a,b,z) for a in range(HD) for b in range(HD))
@table(32,HD,HD,FD,FD)
def Q2(f: Nat, i: Nat, j: Nat, y: Nat, z: Nat) -> Real: return sum(Q1(f,i*HD+a,j*HD+b,z)*CC(ty(f,1),a,b,y) for a in range(HD) for b in range(HD))
@table(32)
def QE(f: Nat) -> Real: return sum(abs(ZT(f,max(i,j),min(i,j)))*(prod(UB(dg(HD,i,2-a),dg(HD,j,2-a),ty(f,a))+UE(dg(HD,i,2-a),dg(HD,j,2-a),ty(f,a)) for a in range(3))-prod(UB(dg(HD,i,2-a),dg(HD,j,2-a),ty(f,a)) for a in range(3))) for i in range(HD*HD*HD) for j in range(HD*HD*HD))
@table(32)
def Q0(f: Nat) -> Real: return sum(ZT(f,max(i,j),min(i,j))*prod(U0(dg(HD,i,2-a),dg(HD,j,2-a),ty(f,a)) for a in range(3)) for i in range(HD*HD*HD) for j in range(HD*HD*HD))
NQ = FD*FD*FD
@table(32,NQ)
def Q3(f: Nat, u: Nat) -> Real: return sum(Q2(f,a,b,dg(FD,u,1),dg(FD,u,2))*CC(ty(f,0),a,b,dg(FD,u,0)) for a in range(HD) for b in range(HD))+(QE(f) if u==0 else 0)
@table(NQ)
def QI(u: Nat) -> Real: return sum(Q3(24+f,u) for f in range(8))
@table(NQ)
def QT(u: Nat) -> Real: return sum(Q3(c*8+f,u) for c in range(3) for f in range(8))-QI(u)
def loc(u: Nat) -> Nat: return 1 if dg(FD,u,0)<D0 and dg(FD,u,1)<D0 and dg(FD,u,2)<D0 else 0
# Integrals against the infrared bound
def ex(w: Nat) -> Nat: return w if w<MM else EX(w-MM)
@table(MM+PAR(11),2,NF)
def BN(w: Nat, d: Nat, r: Nat) -> Real: return factorial(2*(ex(w)+d))/factorial(ex(w)+d)**2/real(4)**(ex(w)+d) if r==0 else BN(w,d,r-1)*(ex(w)+d+1-r)/(ex(w)+d+r)
@table(MM+PAR(11),2,FD)
def LX(w: Nat, d: Nat, i: Nat) -> Real: return sum(FF(i,r)*(BN(w,0,r) if d==0 else 2*(BN(w,0,r)-BN(w,1,r))) for r in range(NF))
@table(NS+1,3,MM)
def PO(j: Nat, a: Nat, m: Nat) -> Real: return exp(-(2*SG(j)*AA(a)))*(2*SG(j)*AA(a))**m/factorial(m) if m<PM(j,a) and PM(j,a)<MM else 0
@table(NS+1,3,2,FD)
def LP(j: Nat, a: Nat, d: Nat, i: Nat) -> Real: return sum(PO(j,a,m)*(LX(m,d,i)-LX(0,d,i)) for m in range(PM(j,a)))+LX(0,d,i) if PM(j,a)<MM else LX(PM(j,a),d,i)+exp(ex(PM(j,a))-2*SG(j)*AA(a))*LX(0,d,i)
@table(NS+1,3)
def LV(j: Nat, c: Nat) -> Real: return sum(QI(u)*prod(LP(j,a,1 if a==c else 0,dg(FD,u,a)) for a in range(3)) for u in range(NQ))
@table(3)
def RC(c: Nat) -> Real: return sum(Q0(c*8+f) for f in range(8))+AA(c)**2/2*sum((SG(j+1)**2-SG(j)**2)/4*(LV(j,c)+LV(j+1,c)) for j in range(NS))
ERR = sum(abs(QT(u) if loc(u)==0 else 0)*prod(FN(dg(FD,u,a)) for a in range(3)) for u in range(NQ))+0.00000007*sum(abs(QI(u))*prod(FN(dg(FD,u,a)) for a in range(3)) for u in range(NQ))
assert 0<D0 and D0<=NF and NF<=2*NU and 0<FD and 0<MM and SG(0)==0 and 1000000000000000000<=SG(NS) and all(0<=SG(j) and SG(j)<=SG(j+1) for j in range(NS)) and all(1<=AA(a) and 0<TH(a) and TH(a)<1 and CT(a)<8 for a in range(3))
def FC(t: Nat, u: Nat) -> Real: return QT(u) if loc(u)!=0 and t==4 else 0
def FE(t: Nat, c: Nat) -> Real: return (-2*RC(c) if c<3 else 0 if c==3 else sum(CT(a)*RC(a) for a in range(3))+ERR+OB(t)) if t==4 else (1-SC(4) if c==3 else SC(3)*SC(4)-OB(t) if c==4 else 0) if t==3 else -OB(t) if c==4 else 1 if c==t else 0
# Terms of the reflection positivity blocks
@table(NB)
def axs(b: Nat) -> Nat: return AX(b)%3
@table(NB,NO)
def ln(b: Nat, i: Nat) -> Nat: return min(LEN(b,i),8)
@table(NB,4,NO,8,3)
def GO(b: Nat, g: Nat, i: Nat, k: Nat, a: Nat) -> Nat: return 16-OP(b,i,k,a)%16 if g//2**((axs(b)+2-a)%3)%2==1 else OP(b,i,k,a)%16
def eqs(b: Nat, g: Nat, i: Nat, k: Nat, h: Nat, j: Nat, l: Nat) -> Nat: return 1 if GO(b,g,i,k,0)==GO(b,h,j,l,0) and GO(b,g,i,k,1)==GO(b,h,j,l,1) and GO(b,g,i,k,2)==GO(b,h,j,l,2) else 0
assert all(8<=GO(b,g,i,k,axs(b)) and all(l==k or eqs(b,g,i,k,g,i,l)==0 for l in range(ln(b,i))) for b in range(NB) for g in range(4) for i in range(NO) for k in range(ln(b,i)))
def rad(b: Nat, i: Nat, j: Nat, g: Nat, c: Nat, k: Nat) -> Nat: return 2 if c==1 and GO(b,g,j,k,axs(b))==8 and sum(eqs(b,0,i,l,g,j,k) for l in range(ln(b,i)))!=0 else 1
def dig(b: Nat, i: Nat, j: Nat, g: Nat, c: Nat, u: Nat, k: Nat) -> Nat: return u//prod(rad(b,i,j,g,c,l) for l in range(k))%rad(b,i,j,g,c,k)
def len1(b: Nat, i: Nat, j: Nat, g: Nat, c: Nat) -> Nat: return ln(b,i)+ln(b,j)
def pk(x: Nat, y: Nat, z: Nat) -> Nat: return 1+x+512*y+262144*z
def xa(b: Nat, i: Nat, c: Nat, k: Nat, a: Nat) -> Nat: return c+24-GO(b,0,i,k,a) if a==axs(b) else 8+GO(b,0,i,k,a)
def xb(b: Nat, j: Nat, g: Nat, k: Nat, d: Nat, a: Nat) -> Nat: return 8+GO(b,g,j,k,a)+(d if a==axs(b) else 0)
def sb(b: Nat, j: Nat, g: Nat, k: Nat, d: Nat) -> Nat: return pk(xb(b,j,g,k,d,0),xb(b,j,g,k,d,1),xb(b,j,g,k,d,2))
def st1(b: Nat, i: Nat, j: Nat, g: Nat, c: Nat, u: Nat, k: Nat) -> Nat: return pk(xa(b,i,c,k,0),xa(b,i,c,k,1),xa(b,i,c,k,2)) if k<ln(b,i) else sb(b,j,g,k-ln(b,i),dig(b,i,j,g,c,u,k-ln(b,i)))
def chr(x: Nat, g: Nat) -> Real: return sgn(x*g+x//2*(g//2))
def zc(b: Nat, k: Nat, i: Nat, j: Nat, g: Nat) -> Real: return sum(chr(x,g)*ZL(b,k,x,max(i,j),min(i,j)) for x in range(4))
def zz(b: Nat, i: Nat, j: Nat, g: Nat, c: Nat) -> Real: return zc(b,0,i,j,g) if c==1 else zc(b,1,i,j,g)-zc(b,0,i,j,g)
def cnt1(b: Nat, i: Nat, j: Nat, g: Nat, c: Nat) -> Nat: return 0 if zz(b,i,j,g,c)==0 else prod(rad(b,i,j,g,c,l) for l in range(ln(b,j)))
def co1(b: Nat, i: Nat, j: Nat, g: Nat, c: Nat, u: Nat) -> Real: return zz(b,i,j,g,c)*prod(1 if rad(b,i,j,g,c,k)==1 else -1 if dig(b,i,j,g,c,u,k)==0 else CT(axs(b)) for k in range(ln(b,j)))
# Terms of the DLR equations
@table(64,64)
def CH(s: Nat, u: Nat) -> Real: return prod(sgn(s//2**k)**(u//2**k%2) for k in range(6))
@table(64,2)
def PJ(s: Nat, j: Nat) -> Real: return prod(1-TH(k//2)*sgn(s//2**k) for k in range(6))-sgn(j)*prod(1+TH(k//2)*sgn(s//2**k) for k in range(6))
@table(ND,64)
def DB(d: Nat, s: Nat) -> Real: return sum(DC(d,u)*CH(s,u) for u in range(64))/PJ(s,1)/64
def xn(k: Nat, a: Nat) -> Nat: return 15+k%2*2 if a==k//2 else 16
def st2(d: Nat, u: Nat, k: Nat) -> Nat: return DS(d,k-7) if 7<=k else (u%2 if k==6 else u//2//2**k%2)*pk(xn(k,0),xn(k,1),xn(k,2))
def co2(d: Nat, u: Nat) -> Real: return sum(DB(d,s)*(CH(s,u//2)*PJ(s,u%2)) for s in range(64))
assert all(DS(d,k)!=pk(16,16,16) for d in range(ND) for k in range(DL(d)))
# Terms of the Ginibre inequalities
def FG(t: Nat, j: Nat, r: Nat) -> Real: return abs(GZ(j))*((1 if t==3 else 0) if r==3 else sgn(r//2)*(-SC(3) if t==3 else -1 if t==5 else 0))
def st3(j: Nat, r: Nat, k: Nat) -> Nat: return 0 if k==r else GS(j,k)+1
# All terms
N1 = NB*NO*NO*4*2
NP = N1+ND+6
@table(NP)
def cnt(p: Nat) -> Nat: return cnt1(p//2//4//NO//NO,p//2//4//NO%NO,p//2//4%NO,p//2%4,p%2) if p<N1 else 128 if p<N1+ND else NQ+5+PAR(12)*4
def wlen(p: Nat) -> Nat: return len1(p//2//4//NO//NO,p//2//4//NO%NO,p//2//4%NO,p//2%4,p%2) if p<N1 else 7+DL(p-N1) if p<N1+ND else 3
def xo(u: Nat, a: Nat) -> Nat: return 16+(dg(FD,u,a) if u<NQ else 1 if u==NQ+a else 0)
def st(p: Nat, u: Nat, k: Nat) -> Nat: return st1(p//2//4//NO//NO,p//2//4//NO%NO,p//2//4%NO,p//2%4,p%2,u,k) if p<N1 else st2(p-N1,u,k) if p<N1+ND else st3((u-(NQ+5))//4,(u-(NQ+5))%4,k) if NQ+5<=u else pk(xo(u,0),xo(u,1),xo(u,2)) if k==0 else 0 if u==NQ+3 or k==2 else pk(16,16,16)
def tag(p: Nat) -> Nat: return BT(p//2//4//NO//NO) if p<N1 else DG(p-N1) if p<N1+ND else p-(N1+ND)
def co(p: Nat, u: Nat) -> Real: return co1(p//2//4//NO//NO,p//2//4//NO%NO,p//2//4%NO,p//2%4,p%2,u) if p<N1 else co2(p-N1,u) if p<N1+ND else FC(tag(p),u) if u<NQ else FG(tag(p),(u-(NQ+5))//4,(u-(NQ+5))%4) if NQ+5<=u else FE(tag(p),u-NQ)
NT = sum(cnt(p) for p in range(NP))
# Untrusted: sort the terms by a hash of their symmetry class
@table(NP+1)
def OFF(p: Nat) -> Nat: return 0 if p==0 else OFF(p-1)+cnt(p-1)
def bs(e: Nat, p: Nat, w: Nat, k: Nat) -> Nat: return p if k==0 else bs(e,p+w if OFF(min(p+w,NP))<=e else p,w//2,k-1)
@table(NT)
def PP(e: Nat) -> Nat: return bs(e,0,134217728,28)
def crd(s: Nat, a: Nat) -> Nat: return (s-1)%512 if a==0 else (s-1)//512%512 if a==1 else (s-1)//262144
def sqr(x: Nat) -> Nat: return x*x
def hsh(p: Nat, u: Nat) -> Nat:
    n = wlen(p)
    @table(n)
    def A(k: Nat) -> Nat: return st(p,u,k)
    @table(n)
    def B(k: Nat) -> Nat: return A(k) if sum(1 if A(l)==A(k) else 0 for l in range(n))%2==1 and sum(1 if A(l)==A(k) else 0 for l in range(k))==0 else 0
    m = sum(min(B(k),1) for k in range(n))
    s = sum(B(k)-1 for k in range(n))+1
    def rel(x: Nat, f: Nat, a: Nat) -> Nat: return 4096+m*crd(x,a)-crd(s,a) if f%2==0 else 4096+crd(s,a)-m*crd(x,a)
    def mix(x: Nat, f: Nat) -> Nat: return 0 if x==0 else sqr(sqr((rel(x,f,0)*1103515245+rel(x,f//2,1)*1812433253+rel(x,f//4,2)*741103597)%4294967291)%4294967279)//1024%4398046511093
    def H(f: Nat) -> Nat: return sum(mix(B(k),f) for k in range(n))%4398046511104*2097152+f
    h = min(min(min(H(0),H(1)),min(H(2),H(3))),min(min(H(4),H(5)),min(H(6),H(7))))
    return h+sum((32-crd(s,a)//m if h//2**a%2==0 else 32+(crd(s,a)+m-1)//m)*8*64**a for a in range(3))
@table(NT)
def HS(e: Nat) -> Nat: return hsh(PP(e),e-OFF(PP(e)))
def pick(p: Nat, a: Nat, b: Nat, x: Nat, y: Nat) -> Nat: return (p+1)*4294967296+x if b==0 or a!=0 and HS(x)//2097152<=HS(y)//2097152 else p*4294967296+y
def S0(i: Nat) -> Nat: return i
def M0(i: Nat, o: Nat, p: Nat) -> Nat: return pick(p,min(o+1,NT)-(o+p),min(o+2,NT)-(i+1-p),S0(min(o+p,NT-1))%4294967296,S0(min(i+1-p,NT-1))%4294967296)
@table(NT)
def S1(i: Nat) -> Nat: return M0(i,i//2*2,0 if i==0 else 0 if i%2==0 else S1(i-1)//4294967296)
# Left out here: 72 repetitive lines, which define M1, S2, M2, S3, M3, S4, M4, S5, M5, S6, M6, S7 and more.

@table(NT)
def SP(i: Nat) -> Nat: return PP(S25(i)%4294967296)
@table(NT)
def SU(i: Nat) -> Nat: return S25(i)%4294967296-OFF(SP(i))
@table(NT)
def SH(i: Nat) -> Nat: return HS(OFF(SP(i))+SU(i))
def key(i: Nat) -> Nat: return SH(i)//2097152
def mov(h: Nat, s: Nat, a: Nat) -> Nat: return 64+h//8//64**a%64-crd(s,a) if h//2**a%2==1 else 64+h//8//64**a%64+crd(s,a)
def tr(h: Nat, s: Nat) -> Nat: return 0 if s==0 else pk(mov(h,s,0),mov(h,s,1),mov(h,s,2)) if crd(s,0)<64 and crd(s,1)<64 and crd(s,2)<64 else 1
def same(i: Nat) -> Nat:
    n = wlen(SP(i))
    m = n+wlen(SP(i+1))
    @table(m)
    def C(k: Nat) -> Nat: return tr(SH(i),st(SP(i),SU(i),k)) if k<n else tr(SH(i+1),st(SP(i+1),SU(i+1),k-n))
    return 1 if all(C(k)==0 or C(k)!=1 and sum(1 if C(l)==C(k) else 0 for l in range(m))%2==0 for k in range(m)) else 0
assert FD<64 and all(SP(i)<NP and SU(i)<cnt(SP(i)) for i in range(NT)) and all(key(i)<key(i+1) or key(i)==key(i+1) and OFF(SP(i))+SU(i)<OFF(SP(i+1))+SU(i+1) and same(i)==1 for i in range(NT-1))
@table(NT)
def CO(i: Nat) -> Real: return co(SP(i),SU(i))
@table(NT)
def TG(i: Nat) -> Nat: return tag(SP(i))
@table(6,NT)
def CAR(t: Nat, i: Nat) -> Real: return (CO(i) if TG(i)==t else 0)+(0 if i==0 else CAR(t,i-1) if key(i-1)==key(i) else 0)
@table(6)
def RES(t: Nat) -> Real: return show(abs(CAR(t,NT-1))+sum(0 if key(i)==key(i+1) else abs(CAR(t,i)) for i in range(NT-1)))

SL = 1-(OB(5)+RES(5))-SC(4)
MB = SC(3)+max(OB(3)+RES(3)-SC(3),0)/SL
assert 0<SC(2) and 0<SL and MB**2*(1+2*SC(2))<2*SC(2) and all(0<T1(a) and 0<DT(a) and SC(2)*TH(a)*(1-T1(a))**2<DT(a)*(1-TH(a)*(OB(a)+RES(a))) for a in range(3))
```

The certificate's arrays, by value or by size: OB = [0.42863929080231994, 0.38078406901901946, 0.32400364925744934, 0.11425774063895541, 0.0, -14.626299505775432]; SC = [1.4551915228366852e-11, 8.470329472543003e-22, 0.006784758287205616, 0.11570587678672829, 15.013105728535368]; DT = [0.0011753490057302973, 0.0010091043755547091, 0.0007684683216217791]; GS: 1678 × 3; GZ: 1678; BT = [3, 3, 3, 3, 3, 3, 0, 0, 0, 0, 0, 0, 1, 1, 1, 1, 1, 1, 2, 2, 2, 2, 2, 2, 5, 5, 5, 5, 5, 5, 5, 5, 5, 5, 5, 5]; AX = [0, 0, 1, 1, 2, 2, 0, 0, 1, 1, 2, 2, 0, 0, 1, 1, 2, 2, 0, 0, 1, 1, 2, 2, 0, 0, 0, 0, 1, 1, 1, 1, 2, 2, 2, 2]; LEN: 36 × 464; OP: 36 × 464 × 8 × 3; DS: 2201 × 24; DL: 2201; DC: 2201 × 64; DG: 2201; FB = [[1.0]]; CC = [[[[1.0]]], [[[1.0]]], [[[1.0]]], [[[1.0]]]]; UU = [[[1.0]], [[0.0]], [[1.0]], [[1.0]]]; ZI: 320 × 464; ZR: 320; ZD: 6 × 3784318; AA = [2.152270890773363, 1.5561572426478085, 1.0]; SG = [0.0, 300000000.0, 3.000000006e+17, 1e+18]; PM = [[20, 20, 20], [8000, 8001, 8002], [8003, 8004, 8005], [8006, 8007, 8008]]; EX: 9; PAR = [36, 464, 2201, 1, 1, 1, 1, 1, 3, 8000, 3784318, 9, 1678].

The calls to `show` printed:

```text
[6.839469298948123654989953e-6 +/- 3.43e-31]
[8.413873227223441087900147e-6 +/- 4.14e-31]
[8.283355357276790489103049e-6 +/- 5.14e-31]
[2.148277346242942423228143e-5 +/- 6.82e-30]
[0.007409472286173982081701536 +/- 3.38e-28]
[4.362142396554451033477150e-5 +/- 4.84e-30]
```

## Proof for the lower bound

Comments that start with `-->` or `/->` are Lean's own output: what is new in the first goal and its hypotheses before the next tactic, apart from very long entries. In them, … is a subterm that hasn't changed since that goal or hypothesis was last shown.

```lean
section -- C.Basic


/-! Finite Ising models: definitions and the Griffiths inequalities. -/
namespace Is
noncomputable section
open Finset

abbrev Cfg (V : Type) := V → ℤˣ
notation:max "Obs " V:max => (Cfg V → ℝ)

variable {V E ι : Type}

def sg (u : ℤˣ) : ℝ := ((u : ℤ) : ℝ)
@[simp] lemma sg_one : sg 1 = 1 := by simp [sg]
@[simp] lemma sg_neg (u) : sg (-u) = - sg u := by simp [sg]
@[simp] lemma sg_mul (u v) : sg (u * v) = sg u * sg v := by simp [sg]
lemma sg_cases (u) : sg u = 1 ∨ sg u = -1 := by rcases Int.units_eq_one_or u with rfl | rfl <;> simp
@[simp] lemma sg_sq (u) : sg u * sg u = 1 := by rcases sg_cases u with h | h <;> simp [h]

def sp (x : V) : Obs V := fun σ => sg (σ x)
@[simp] lemma sp_sq (x : V) : sp x * sp x = 1 := by ext σ; /-> σ : Cfg V  ⊢ (sp x * sp x) σ = 1 σ -/ simp [sp]
def mono (y : ι → V) (B : Finset ι) : Obs V := ∏ i ∈ B, sp (y i)

def Dep (s : Set V) : Subalgebra ℝ (Obs V) where
  carrier := {F | ∀ σ τ : Cfg V, (∀ x ∈ s, σ x = τ x) → F σ = F τ}
  mul_mem' h k σ τ e := by simp [h σ τ e, k σ τ e]
  add_mem' h k σ τ e := by simp [h σ τ e, k σ τ e]
  algebraMap_mem' r σ τ e := rfl

lemma sp_dep {s : Set V} {x} (h : x ∈ s) : sp x ∈ Dep s := fun σ τ e => by simp [sp, e x h]
lemma dep_mono {s s' : Set V} {F} (h : F ∈ Dep s) (k : s ⊆ s') : F ∈ Dep s' :=
  fun σ τ e => h σ τ fun x hx => e x (k hx)

inductive PD : Obs V → Prop
  | one : PD 1
  | sp (x) : PD (sp x)
  | smul {c : ℝ} {F} : PD F → 0 ≤ c → PD (c • F)
  | add {F H} : PD F → PD H → PD (F + H)
  | mul {F H} : PD F → PD H → PD (F * H)

lemma PD.congr {F H : Obs V} (h : PD F) (e : ∀ σ, H σ = F σ) : PD H := funext e ▸ h
lemma PD.zero : PD (0 : Obs V) := by simpa using (PD.one (V := V)).smul le_rfl
lemma PD.prod {s : Finset ι} {F : ι → Obs V} (h : ∀ i ∈ s, PD (F i)) : PD (∏ i ∈ s, F i) :=
  prod_induction _ _ (fun _ _ => PD.mul) PD.one h
lemma PD.sum {s : Finset ι} {F : ι → Obs V} (h : ∀ i ∈ s, PD (F i)) : PD (∑ i ∈ s, F i) :=
  sum_induction _ _ (fun _ _ => PD.add) PD.zero h
lemma PD.mono (y : ι → V) (B) : PD (mono y B) := PD.prod fun _ _ => .sp _
lemma PD.two (x y : V) : PD (Is.sp x * Is.sp y) := .mul (.sp _) (.sp _)

lemma PD.shift {F : Obs V} (h : PD F) (τ : Cfg V) :
    PD (fun σ => F σ + F (σ * τ)) ∧ PD (fun σ => F σ - F (σ * τ)) := by
  induction h with
  --> ⊢ (PD fun σ => 1 σ + 1 (σ * τ)) ∧ PD fun σ => 1 σ - 1 (σ * τ)
  | one => exact ⟨PD.one.add .one, PD.zero.congr (by simp)⟩
  | sp x =>
    --> x : V  ⊢ (PD fun σ => Is.sp x σ + Is.sp x (σ * τ)) ∧ PD fun σ => Is.sp x σ - Is.sp x (σ * τ)
    have := sg_cases (τ x)
    --> this : sg (τ x) = 1 ∨ sg (τ x) = -1
    exact ⟨((PD.sp x).smul (c := 1 + sg (τ x)) (by grind)).congr fun σ => by simp [Is.sp]; /-> σ : Cfg V  ⊢ sg (σ x) + sg (σ x) * sg (τ x) = (1 + sg (τ x)) * sg (σ x) -/ ring,
      ((PD.sp x).smul (c := 1 - sg (τ x)) (by grind)).congr fun σ => by simp [Is.sp]; /-> σ : Cfg V  ⊢ sg (σ x) - sg (σ x) * sg (τ x) = (1 - sg (τ x)) * sg (σ x) -/ ring⟩
  --> c✝ : ℝ;  a✝ : PD F✝;  hc : 0 ≤ c✝
  --> h : (PD fun σ => F✝ σ + F✝ (σ * τ)) ∧ PD fun σ => F✝ σ - F✝ (σ * τ)
  --> ⊢ (PD fun σ => (c✝ • F✝) σ + (c✝ • F✝) (σ * τ)) ∧ PD fun σ => (c✝ • F✝) σ - (c✝ • F✝) (σ * τ)
  | smul _ hc h => exact ⟨(h.1.smul hc).congr fun σ => by simp; ring, (h.2.smul hc).congr fun σ => by simp; /-> σ : Cfg V  ⊢ c✝ * F✝ σ - c✝ * F✝ (σ * τ) = c✝ * (F✝ σ - F✝ (σ * τ)) -/ ring⟩
  --> a✝¹ : PD F✝;  a✝ : PD H✝;  h : (PD fun σ => F✝ σ + F✝ (σ * τ)) ∧ PD fun σ => F✝ σ - F✝ (σ * τ)
  --> k : (PD fun σ => H✝ σ + H✝ (σ * τ)) ∧ PD fun σ => H✝ σ - H✝ (σ * τ)
  --> ⊢ (PD fun σ => (F✝ + H✝) σ + (F✝ + H✝) (σ * τ)) ∧ PD fun σ => (F✝ + H✝) σ - (F✝ + H✝) (σ * τ)
  | add _ _ h k => exact ⟨(h.1.add k.1).congr fun σ => by simp; ring, (h.2.add k.2).congr fun σ => by simp; /-> σ : Cfg V  ⊢ F✝ σ + H✝ σ - (F✝ (σ * τ) + H✝ (σ * τ)) = F✝ σ - F✝ (σ * τ) + (H✝ σ - H✝ (σ * τ)) -/ ring⟩
  | mul _ _ h k =>
    --> a✝¹ : PD F✝;  a✝ : PD H✝;  h : (PD fun σ => F✝ σ + F✝ (σ * τ)) ∧ PD fun σ => F✝ σ - F✝ (σ * τ)
    --> k : (PD fun σ => H✝ σ + H✝ (σ * τ)) ∧ PD fun σ => H✝ σ - H✝ (σ * τ)
    --> ⊢ (PD fun σ => (F✝ * H✝) σ + (F✝ * H✝) (σ * τ)) ∧ PD fun σ => (F✝ * H✝) σ - (F✝ * H✝) (σ * τ)
    exact ⟨(((h.1.mul k.1).add (h.2.mul k.2)).smul (c := 1/2) (by simp)).congr fun σ => by simp; /-> σ : Cfg V  ⊢ F✝ σ * H✝ σ + F✝ (σ * τ) * H✝ (σ * τ) = 2⁻¹ * ((F✝ σ + F✝ (σ * τ)) * (H✝ σ + H✝ (σ * τ)) + (F✝ σ - F✝ (σ * τ)) * (H✝ σ - H✝ (σ * τ))) -/ ring,
      (((h.1.mul k.2).add (h.2.mul k.1)).smul (c := 1/2) (by simp)).congr fun σ => by simp; /-> σ : Cfg V  ⊢ F✝ σ * H✝ σ - F✝ (σ * τ) * H✝ (σ * τ) = 2⁻¹ * ((F✝ σ + F✝ (σ * τ)) * (H✝ σ - H✝ (σ * τ)) + (F✝ σ - F✝ (σ * τ)) * (H✝ σ + H✝ (σ * τ))) -/ ring⟩

variable [Fintype V] [DecidableEq V] [Fintype E] [DecidableEq E]

def nrm (V : Type) [Fintype V] [DecidableEq V] : ℝ := (Fintype.card (Cfg V) : ℝ)⁻¹
lemma nrm_pos : 0 < nrm V := inv_pos.2 (Nat.cast_pos.2 Fintype.card_pos)

def avg : Obs V →ₗ[ℝ] ℝ where
  toFun F := nrm V * ∑ σ, F σ
  map_add' F H := by simp [sum_add_distrib, mul_add]
  map_smul' c F := by simp [← mul_sum]; /-> ⊢ nrm V * (c * ∑ i, F i) = c * (nrm V * ∑ i, F i) -/ ring

lemma avg_def (F : Obs V) : avg F = nrm V * ∑ σ, F σ := rfl
@[simp] lemma avg_const (c : ℝ) : avg (fun _ : Cfg V => c) = c := by simp [avg_def, nrm]
@[simp] lemma avg_one : avg (1 : Obs V) = 1 := avg_const 1
lemma avg_nonneg {F : Obs V} (h : ∀ σ, 0 ≤ F σ) : 0 ≤ avg F :=
  mul_nonneg nrm_pos.le (sum_nonneg fun σ _ => h σ)
lemma avg_pos {F : Obs V} (h : ∀ σ, 0 < F σ) : 0 < avg F :=
  mul_pos nrm_pos (sum_pos (fun σ _ => h σ) univ_nonempty)
lemma avg_equiv (e : Cfg V ≃ Cfg V) (F : Obs V) : avg (fun σ => F (e σ)) = avg F := by
  simp only [avg_def, e.sum_comp]
lemma avg_shift (τ : Cfg V) (F : Obs V) : avg (fun σ => F (σ * τ)) = avg F := avg_equiv (Equiv.mulRight τ) F
lemma avg_odd (τ : Cfg V) {F : Obs V} (h : ∀ σ, F (σ * τ) = - F σ) : avg F = 0 := by
  have := avg_shift τ F
  --> this : (avg fun σ => F (σ * τ)) = avg F
  rw [show (fun σ => F (σ * τ)) = -F from funext h, map_neg] at this
  --> this : -avg F = avg F
  linarith
@[simp] lemma avg_sp (x : V) : avg (sp x) = 0 := avg_odd (-1) (by simp [sp])

lemma avg_indep {s : Set V} {F H : Obs V} (h : F ∈ Dep s) (k : H ∈ Dep sᶜ) : avg (F * H) = avg F * avg H := by
  classical
  let m (p : Cfg V × Cfg V) : Cfg V × Cfg V := (s.piecewise p.1 p.2, s.piecewise p.2 p.1)
  have hm : Function.Involutive m := fun p => by
    --> p : Cfg V × Cfg V  ⊢ m (m p) = p
    refine Prod.ext (funext fun x => ?_) (funext fun x => ?_) <;> by_cases hx : x ∈ s <;> simp [m, hx]
  have : (∑ σ, F σ) * ∑ σ, H σ = (∑ σ, (F * H) σ) * ∑ σ, (1 : Obs V) σ := by
    simp only [sum_mul_sum, ← Fintype.sum_prod_type']
    --> ⊢ ∑ x, F x.1 * H x.2 = ∑ x, (F * H) x.1 * 1 x.2
    refine Fintype.sum_bijective m hm.bijective _ _ fun p => ?_
    --> p : Cfg V × Cfg V  ⊢ F p.1 * H p.2 = (F * H) (m p).1 * 1 (m p).2
    rw [h p.1 (m p).1 (by simp +contextual [m]), k p.2 (m p).1 (by simp +contextual [m])]; /-> ⊢ F (m p).1 * H (m p).1 = (F * H) (m p).1 * 1 (m p).2 -/ simp
  rw [← mul_one (avg (F * H)), ← avg_one (V := V)]
  --> ⊢ avg (F * H) * avg 1 = avg F * avg H
  simp only [avg_def]
  --> ⊢ (nrm V * ∑ σ, (F * H) σ) * (nrm V * ∑ σ, 1 σ) = (nrm V * ∑ σ, F σ) * (nrm V * ∑ σ, H σ)
  linear_combination -(nrm V) ^ 2 * this

lemma PD.avg_nonneg {F : Obs V} (h : PD F) : 0 ≤ avg F := by
  have key : ∀ H : Obs V, (∀ l : List V, 0 ≤ avg ((l.map Is.sp).prod * H)) →
      ∀ l : List V, 0 ≤ avg ((l.map Is.sp).prod * (F * H)) := by
    induction h with
    --> ⊢ ∀ (H : Cfg V → ℝ), … → ∀ (l : List V), 0 ≤ avg ((List.map Is.sp l).prod * (1 * H))
    | one => simp
    --> x : V  ⊢ ∀ (H : Cfg V → ℝ), … → ∀ (l : List V), 0 ≤ avg ((List.map Is.sp l).prod * (Is.sp x * H))
    | sp x => intro H h l; /-> H : Cfg V → ℝ;  h : ∀ (l : List V), 0 ≤ avg ((List.map Is.sp l).prod * H);  l : List V -/ simpa [mul_assoc] using h (l ++ [x])
    --> c✝ : ℝ;  a✝ : PD F✝;  hc : 0 ≤ c✝
    --> k : ∀ (H : Cfg V → ℝ), (∀ (l : List V), 0 ≤ avg ((List.map Is.sp l).prod * H)) → ∀ (l : List V), 0 ≤ avg ((List.map Is.sp l).prod * (F✝ * H))
    --> ⊢ ∀ (H : Cfg V → ℝ), … → ∀ (l : List V), 0 ≤ avg ((List.map Is.sp l).prod * (c✝ • F✝ * H))
    | smul _ hc k => intro H h l; simpa using mul_nonneg hc (k H h l)
    --> a✝¹ : PD F✝;  a✝ : PD H✝
    --> k : ∀ (H : Cfg V → ℝ), (∀ (l : List V), 0 ≤ avg ((List.map Is.sp l).prod * H)) → ∀ (l : List V), 0 ≤ avg ((List.map Is.sp l).prod * (F✝ * H))
    --> m : ∀ (H : Cfg V → ℝ), (∀ (l : List V), 0 ≤ avg ((List.map Is.sp l).prod * H)) → ∀ (l : List V), 0 ≤ avg ((List.map Is.sp l).prod * (H✝ * H))
    --> ⊢ ∀ (H : Cfg V → ℝ), … → ∀ (l : List V), 0 ≤ avg ((List.map Is.sp l).prod * ((F✝ + H✝) * H))
    | add _ _ k m => intro H h l; simpa [add_mul, mul_add] using add_nonneg (k H h l) (m H h l)
    --> a✝¹ : PD F✝;  a✝ : PD H✝
    --> k : ∀ (H : Cfg V → ℝ), (∀ (l : List V), 0 ≤ avg ((List.map Is.sp l).prod * H)) → ∀ (l : List V), 0 ≤ avg ((List.map Is.sp l).prod * (F✝ * H))
    --> m : ∀ (H : Cfg V → ℝ), (∀ (l : List V), 0 ≤ avg ((List.map Is.sp l).prod * H)) → ∀ (l : List V), 0 ≤ avg ((List.map Is.sp l).prod * (H✝ * H))
    --> ⊢ ∀ (H : Cfg V → ℝ), … → ∀ (l : List V), 0 ≤ avg ((List.map Is.sp l).prod * (F✝ * H✝ * H))
    | mul _ _ k m => intro H h l; simpa [mul_assoc] using k _ (m H h) l
  have hm (l : List V) (σ τ) : (l.map Is.sp).prod (σ * τ) = (l.map Is.sp).prod σ * (l.map Is.sp).prod τ := by
    induction l with
    --> ⊢ (List.map Is.sp []).prod (σ * τ) = (List.map Is.sp []).prod σ * (List.map Is.sp []).prod τ
    | nil => simp
    --> a : V;  ih : (List.map Is.sp l).prod (σ * τ) = (List.map Is.sp l).prod σ * (List.map Is.sp l).prod τ
    --> ⊢ (List.map Is.sp (a :: l)).prod (σ * τ) = (List.map Is.sp (a :: l)).prod σ * (List.map Is.sp (a :: l)).prod τ
    | cons a l ih => simp only [List.map_cons, List.prod_cons, Pi.mul_apply, ih, Is.sp, sg_mul]; /-> ⊢ sg (σ a) * sg (τ a) * ((List.map Is.sp l).prod σ * (List.map Is.sp l).prod τ) = sg (σ a) * (List.map Is.sp l).prod σ * (sg (τ a) * (List.map Is.sp l).prod τ) -/ ring
  refine (key 1 (fun l => ?_) []).trans_eq (by simp)
  --> l : List V  ⊢ 0 ≤ avg ((List.map Is.sp l).prod * 1)
  rw [mul_one]
  --> ⊢ 0 ≤ avg (List.map Is.sp l).prod
  by_contra hn
  --> hn : ¬0 ≤ avg (List.map Is.sp l).prod  ⊢ False
  refine hn (Is.avg_nonneg fun τ => ?_)
  --> τ : Cfg V  ⊢ 0 ≤ (List.map Is.sp l).prod τ
  have := avg_shift τ (l.map Is.sp).prod
  --> this : (avg fun σ => (List.map Is.sp l).prod (σ * τ)) = avg (List.map Is.sp l).prod
  simp only [hm, avg_def, ← sum_mul] at this hn
  --> hn : ¬0 ≤ nrm V * ∑ σ, (List.map Is.sp l).prod σ
  --> this : nrm V * ((∑ i, (List.map Is.sp l).prod i) * (List.map Is.sp l).prod τ) = nrm V * ∑ i, (List.map Is.sp l).prod i
  nlinarith

variable (G : E → V × V) (t : E → ℝ)

def bond (e : E) : Obs V := sp (G e).1 * sp (G e).2
def wt : Obs V := ∏ e, (1 + t e • bond G e)
def ZZ : Obs V →ₗ[ℝ] ℝ := avg ∘ₗ LinearMap.mulRight ℝ (wt G t)
def EE : Obs V →ₗ[ℝ] ℝ := (ZZ G t 1)⁻¹ • ZZ G t
def Ferro : Prop := ∀ e, 0 ≤ t e ∧ t e < 1
def cut (C : Finset V) : E → ℝ := fun e => if (G e).1 ∈ C ∨ (G e).2 ∈ C then 0 else t e
def lin (f : V → ℝ) : Obs V := ∑ z, f z • sp z
def Lin (V : Type) : Submodule ℝ (Obs V) := Submodule.span ℝ (Set.range sp)
lemma sp_lin (x : V) : sp x ∈ Lin V := Submodule.subset_span ⟨x, rfl⟩
lemma sum_lin (s : Finset ι) (c : ι → ℝ) (y : ι → V) : ∑ i ∈ s, c i • sp (y i) ∈ Lin V :=
  sum_mem fun _ _ => Submodule.smul_mem _ _ (sp_lin _)

lemma ZZ_def (F) : ZZ G t F = avg (F * wt G t) := rfl
lemma EE_def (F) : EE G t F = ZZ G t F / ZZ G t 1 := by simp [EE, div_eq_inv_mul]
lemma EE_sum (F) : EE G t F = (∑ σ, F σ * wt G t σ) / ∑ σ, wt G t σ := by
  simp [EE_def, ZZ_def, avg_def, mul_div_mul_left _ _ (nrm_pos (V := V)).ne']
lemma wt_apply (σ) : wt G t σ = ∏ e, (1 + t e * bond G e σ) := by simp [wt]
lemma bond_cases (e σ) : bond G e σ = 1 ∨ bond G e σ = -1 := by
  simpa [bond, sp] using sg_cases (σ (G e).1 * σ (G e).2)
lemma bond_mul (e σ τ) : bond G e (σ * τ) = bond G e σ * bond G e τ := by simp [bond, sp]; /-> ⊢ sg (σ (G e).1) * sg (τ (G e).1) * (sg (σ (G e).2) * sg (τ (G e).2)) = sg (σ (G e).1) * sg (σ (G e).2) * (sg (τ (G e).1) * sg (τ (G e).2)) -/ ring
@[simp] lemma wt_neg (σ) : wt G t (-σ) = wt G t σ := by simp [wt, bond, sp]
@[simp] lemma ZZ_sp (x) : ZZ G t (sp x) = 0 := avg_odd (-1) (by simp [sp])
@[simp] lemma EE_sp (x) : EE G t (sp x) = 0 := by simp [EE_def]
lemma ZZ_lin {L} (h : L ∈ Lin V) : ZZ G t L = 0 := by
  obtain ⟨f, rfl⟩ := (Submodule.mem_span_range_iff_exists_fun ℝ).1 h; /-> f : V → ℝ;  h : ∑ i, f i • sp i ∈ Lin V  ⊢ (ZZ G t) (∑ i, f i • sp i) = 0 -/ simp
@[simp] lemma cut_empty : cut G t ∅ = t := by ext; /-> x✝ : E  ⊢ cut G t ∅ x✝ = t x✝ -/ simp [cut]
lemma cut_cut (C D) : cut G (cut G t C) D = cut G t (D ∪ C) := by ext; /-> x✝ : E  ⊢ cut G (cut G t C) D x✝ = cut G t (D ∪ C) x✝ -/ grind [cut]
lemma wt_dep {s : Set V} (h : ∀ e, t e ≠ 0 → (G e).1 ∈ s ∧ (G e).2 ∈ s) : wt G t ∈ Dep s := by
  refine prod_mem fun e _ => add_mem (one_mem _) ?_
  --> e : E;  x✝ : e ∈ univ  ⊢ t e • bond G e ∈ Dep s
  by_cases k : t e = 0
  --> k : t e = 0
  · simp [k]
  --> k : ¬t e = 0
  · exact Subalgebra.smul_mem _ (mul_mem (sp_dep (h e k).1) (sp_dep (h e k).2)) _
lemma cut_dep (C : Finset V) : wt G (cut G t C) ∈ Dep (↑C)ᶜ := wt_dep _ _ (by simp +contextual [cut])
lemma ZZ_cut {C : Finset V} {F H} (h : F ∈ Dep ↑C) (k : H ∈ Dep (↑C)ᶜ) :
    ZZ G (cut G t C) (F * H) = avg F * ZZ G (cut G t C) H := by
  rw [ZZ_def, mul_assoc, avg_indep h (mul_mem k (cut_dep G t C))]; /-> ⊢ avg F * avg (H * wt G (cut G t C)) = avg F * (ZZ G (cut G t C)) H -/ rfl

variable {t} (ht : Ferro t)
include ht

lemma Ferro.cut (C) : Ferro (cut G t C) := fun e => by have := ht e; /-> this : 0 ≤ t e ∧ t e < 1  ⊢ 0 ≤ Is.cut G t C e ∧ Is.cut G t C e < 1 -/ grind [Is.cut]
lemma cut_le (C) : cut G t C ≤ t := fun e => by have := ht e; /-> this : 0 ≤ t e ∧ t e < 1  ⊢ cut G t C e ≤ t e -/ grind [cut]
lemma wt_pos (σ) : 0 < wt G t σ := by
  rw [wt_apply]
  --> ⊢ 0 < ∏ e, (1 + t e * bond G e σ)
  refine prod_pos fun e _ => ?_
  --> e : E;  x✝ : e ∈ univ  ⊢ 0 < 1 + t e * bond G e σ
  rcases bond_cases G e σ with h | h <;> rw [h] <;> linarith [ht e]
lemma ZZ_pos : 0 < ZZ G t 1 := avg_pos (by simpa using wt_pos G ht)
lemma EE_one : EE G t 1 = 1 := by rw [EE_def, div_self (ZZ_pos G ht).ne']
lemma ZZ_eq (F) : ZZ G t F = EE G t F * ZZ G t 1 := by rw [EE_def, div_mul_cancel₀ _ (ZZ_pos G ht).ne']
lemma ZZ_nonneg {F : Obs V} (h : ∀ σ, 0 ≤ F σ) : 0 ≤ ZZ G t F :=
  avg_nonneg fun σ => mul_nonneg (h σ) (wt_pos G ht σ).le
lemma EE_nonneg {F : Obs V} (h : ∀ σ, 0 ≤ F σ) : 0 ≤ EE G t F := by
  rw [EE_def]; /-> ⊢ 0 ≤ (ZZ G t) F / (ZZ G t) 1 -/ exact div_nonneg (ZZ_nonneg G ht h) (ZZ_pos G ht).le
lemma EE_le {F H : Obs V} (h : ∀ σ, F σ ≤ H σ) : EE G t F ≤ EE G t H := by
  simpa using EE_nonneg G ht (F := H - F) (by simpa using h)

lemma gks1 {F} (h : PD F) : 0 ≤ EE G t F := by
  rw [EE_def]
  --> ⊢ 0 ≤ (ZZ G t) F / (ZZ G t) 1
  exact div_nonneg (h.mul (.prod fun e _ => .add .one ((PD.two _ _).smul (ht e).1))).avg_nonneg (ZZ_pos G ht).le

lemma ginibre (Φ : Cfg V → Cfg V → ℝ) (h : ∀ τ, PD fun σ => Φ σ (σ * τ)) :
    0 ≤ EE G t fun σ => EE G t (Φ σ) := by
  have hZ : 0 ≤ ∑ σ, wt G t σ := sum_nonneg fun σ _ => (wt_pos G ht σ).le
  simp only [EE_sum, div_mul_eq_mul_div, ← sum_div, sum_mul]
  --> ⊢ 0 ≤ ((∑ i, ∑ i_1, Φ i i_1 * wt G t i_1 * wt G t i) / ∑ σ, wt G t σ) / ∑ σ, wt G t σ
  refine div_nonneg (div_nonneg ?_ hZ) hZ
  --> ⊢ 0 ≤ ∑ i, ∑ i_1, Φ i i_1 * wt G t i_1 * wt G t i
  rw [sum_congr rfl fun σ _ => (Equiv.sum_comp (Equiv.mulLeft σ) _).symm, sum_comm]
  --> ⊢ 0 ≤ ∑ y, ∑ x, Φ x ((Equiv.mulLeft x) y) * wt G t ((Equiv.mulLeft x) y) * wt G t x
  refine sum_nonneg fun τ _ => nonneg_of_mul_nonneg_right (PD.avg_nonneg ?_) (nrm_pos (V := V))
  --> τ : Cfg V;  x✝ : τ ∈ univ
  --> ⊢ PD fun x => Φ x ((Equiv.mulLeft x) τ) * wt G t ((Equiv.mulLeft x) τ) * wt G t x
  have : PD (∏ e, ((1 + t e ^ 2 * bond G e τ) • 1 + (t e * (1 + bond G e τ)) • bond G e)) := by
    refine .prod fun e _ => .add (.smul .one ?_) (.smul (.two _ _) ?_) <;>
      rcases bond_cases G e τ with h | h <;> rw [h] <;> nlinarith [(ht e).1, (ht e).2]
  refine ((h τ).mul this).congr fun σ => ?_
  --> σ : Cfg V
  --> ⊢ Φ σ ((Equiv.mulLeft σ) τ) * wt G t ((Equiv.mulLeft σ) τ) * wt G t σ = ((fun σ => Φ σ (σ * τ)) * ∏ e, ((1 + t e ^ 2 * bond G e τ) • 1 + (t e * (1 + bond G e τ)) • bond G e)) σ
  simp only [Equiv.coe_mulLeft, mul_assoc, wt_apply, ← prod_mul_distrib, Pi.mul_apply, Finset.prod_apply, bond_mul]
  --> ⊢ Φ σ (σ * τ) * ∏ x, (1 + t x * (bond G x σ * bond G x τ)) * (1 + t x * bond G x σ) = Φ σ (σ * τ) * ∏ c, ((1 + t c ^ 2 * bond G c τ) • 1 + (t c * (1 + bond G c τ)) • bond G c) σ
  congr 2; ext e
  --> e : E
  --> ⊢ (1 + t e * (bond G e σ * bond G e τ)) * (1 + t e * bond G e σ) = ((1 + t e ^ 2 * bond G e τ) • 1 + (t e * (1 + bond G e τ)) • bond G e) σ
  rcases bond_cases G e σ with h | h <;> simp [h] <;> ring

omit ht in
lemma EE_EE (s : Finset ι) (F H : ι → Obs V) :
    (EE G t fun σ => EE G t fun τ => ∑ i ∈ s, F i σ * H i τ) = ∑ i ∈ s, EE G t (F i) * EE G t (H i) := by
  have (c : ι → ℝ) (H : ι → Obs V) : (EE G t fun τ => ∑ i ∈ s, c i * H i τ) = ∑ i ∈ s, EE G t (H i) * c i := by
    rw [show (fun τ => ∑ i ∈ s, c i * H i τ) = ∑ i ∈ s, c i • H i by ext; simp]; /-> ⊢ (EE G t) (∑ i ∈ s, c i • H i) = ∑ i ∈ s, (EE G t) (H i) * c i -/ simp [mul_comm]
  simp only [this]

lemma gks2 {F H} (h : PD F) (k : PD H) : EE G t F * EE G t H ≤ EE G t (F * H) := by
  have := ginibre G ht (fun σ τ => ∑ i, ![F * H, -F] i σ * ![1, H] i τ)
    fun τ => (h.mul (k.shift τ).2).congr fun σ => by simp; /-> τ σ : Cfg V  ⊢ F σ * H σ + -(F σ * H (σ * τ)) = F σ * (H σ - H (σ * τ)) -/ ring
  --> this : 0 ≤ (EE G t) fun σ => (EE G t) fun τ => ∑ i, ![F * H, -F] i σ * ![1, H] i τ
  rw [EE_EE] at this
  --> this : 0 ≤ ∑ i, (EE G t) (![F * H, -F] i) * (EE G t) (![1, H] i)
  simpa [EE_one G ht] using this

lemma EE_tilt {t' : E → ℝ} {H} (e : wt G t' = H * wt G t) (F) : EE G t' F = EE G t (F * H) / EE G t H := by
  simp only [EE_def, div_div_div_cancel_right₀ (ZZ_pos G ht).ne']
  --> ⊢ (ZZ G t') F / (ZZ G t') 1 = (ZZ G t) (F * H) / (ZZ G t) H
  simp only [ZZ_def, e, mul_assoc, one_mul]

lemma tilt_pos {t' : E → ℝ} (ht' : Ferro t') {H} (e : wt G t' = H * wt G t) : 0 < EE G t H := by
  rw [EE_def]
  --> ⊢ 0 < (ZZ G t) H / (ZZ G t) 1
  exact div_pos (by simpa [ZZ_def, e] using ZZ_pos G ht') (ZZ_pos G ht)

lemma EE_mono {t' : E → ℝ} (ht' : Ferro t') (hl : t ≤ t') {F} (h : PD F) : EE G t F ≤ EE G t' F := by
  have hp (e) : 0 < 1 - t e ^ 2 := by nlinarith [(ht e).1, (ht e).2]
  have e : wt G t' = (∏ e, (((1 - t e * t' e) / (1 - t e ^ 2)) • 1 + ((t' e - t e) / (1 - t e ^ 2)) • bond G e)) * wt G t := by
    simp only [wt, ← prod_mul_distrib]
    --> ⊢ ∏ e, (1 + t' e • bond G e) = ∏ x, (((1 - t x * t' x) / (1 - t x ^ 2)) • 1 + ((t' x - t x) / (1 - t x ^ 2)) • bond G x) * (1 + t x • bond G x)
    congr 1; ext e σ
    --> e : E;  σ : Cfg V
    --> ⊢ (1 + t' e • bond G e) σ = ((((1 - t e * t' e) / (1 - t e ^ 2)) • 1 + ((t' e - t e) / (1 - t e ^ 2)) • bond G e) * (1 + t e • bond G e)) σ
    have := hp e
    --> this : 0 < 1 - t e ^ 2
    rcases bond_cases G e σ with h | h <;> simp [h] <;> field_simp <;> ring
  rw [EE_tilt G ht e, le_div_iff₀ (tilt_pos G ht ht' e)]
  --> ⊢ (EE G t) F * (EE G t) (∏ e, (((1 - t e * t' e) / (1 - t e ^ 2)) • 1 + ((t' e - t e) / (1 - t e ^ 2)) • bond G e)) ≤ (EE G t) (F * ∏ e, (((1 - t e * t' e) / (1 - t e ^ 2)) • 1 + ((t' e - t e) / (1 - t e ^ 2)) • bond G e))
  refine gks2 G ht h (.prod fun e _ => .add (.smul .one (div_nonneg ?_ (hp e).le)) (.smul (.two _ _) (div_nonneg ?_ (hp e).le)))
  --> e : E;  x✝ : e ∈ univ  ⊢ 0 ≤ 1 - t e * t' e
  · nlinarith [(ht e).1, (ht e).2, (ht' e).2]
  --> e : E;  x✝ : e ∈ univ  ⊢ 0 ≤ t' e - t e
  · linarith [hl e]

end
end Is

end

section -- C.Cone


/-! The cluster exploration lemma, and the Gaussian inequality for signed linear observables. -/
namespace Is
noncomputable section
open Finset
variable {V E ι : Type} [Fintype V] [DecidableEq V] [Fintype E] [DecidableEq E] [DecidableEq ι]
variable (G : E → V × V) {t : E → ℝ}

def agree (C : Finset V) (σ : Cfg V) : Obs V := fun τ => if ∀ x ∈ C, σ x = τ x then 1 else 0
def dbl (L W : Obs V) (C : Finset V) (Q : Obs V) : ℝ :=
  avg ((fun σ => Q σ * avg (agree C σ * (L σ • 1 - L) * W)) * W)

lemma dbl_base (ht : Ferro t) {L P M : Obs V} (hL : L ∈ Lin V) {C : Finset V} (hP : PD P) (hd : P ∈ Dep ↑C)
    (hM : M ∈ Dep (↑C)ᶜ) (h : ZZ G (cut G t C) (M * L) ≤ 0) : dbl L (wt G (cut G t C)) C (P * M) ≤ 0 := by
  obtain ⟨A, B, rfl, hA, hB, a0, b0⟩ : ∃ A B, L = A + B ∧ A ∈ Dep ↑C ∧ B ∈ Dep (↑C)ᶜ ∧ avg A = 0 ∧
      ZZ G (cut G t C) B = 0 := by
    obtain ⟨f, rfl⟩ := (Submodule.mem_span_range_iff_exists_fun ℝ).1 hL
    --> f : V → ℝ;  hL : ∑ i, f i • sp i ∈ Lin V;  h : (ZZ G (cut G t C)) (M * ∑ i, f i • sp i) ≤ 0
    --> ⊢ ∃ A B, ∑ i, f i • sp i = A + B ∧ A ∈ Dep ↑C ∧ B ∈ Dep (↑C)ᶜ ∧ avg A = 0 ∧ (ZZ G (cut G t C)) B = 0
    refine ⟨_, _, (sum_add_sum_compl C _).symm, ?_, ?_, by simp, by simp⟩ <;>
      exact sum_mem fun x hx => Subalgebra.smul_mem _ (sp_dep (by simpa using hx)) _
  --> ⊢ dbl (A + B) (wt G (cut G t C)) C (P * M) ≤ 0
  have h1 (σ) : avg (agree C σ * ((A + B) σ • 1 - (A + B)) * wt G (cut G t C)) =
      avg (agree C 1) * ZZ G (cut G t C) 1 * B σ := by
    have : agree C σ * ((A + B) σ • 1 - (A + B)) = agree C σ * (B σ • 1 - B) := by
      ext τ; simp only [Pi.mul_apply, agree]; split_ifs with k
      --> τ : Cfg V;  k : ∀ x ∈ C, σ x = τ x  ⊢ 1 * ((A + B) σ • 1 - (A + B)) τ = 1 * (B σ • 1 - B) τ
      · simp [hA σ τ k]
      --> τ : Cfg V;  k : ¬∀ x ∈ C, σ x = τ x  ⊢ 0 * ((A + B) σ • 1 - (A + B)) τ = 0 * (B σ • 1 - B) τ
      · simp
    rw [this, ← ZZ_def, ZZ_cut G t (fun a b e => by simp +contextual [agree, e])
      (sub_mem (Subalgebra.smul_mem _ (one_mem _) _) hB), ← avg_shift σ,
      show (fun τ => agree C σ (τ * σ)) = agree C 1 by ext; /-> ⊢ agree C σ (x✝ * σ) = agree C 1 x✝ -/ simp [agree, eq_comm]]
    --> ⊢ avg (agree C 1) * (ZZ G (cut G t C)) (B σ • 1 - B) = avg (agree C 1) * (ZZ G (cut G t C)) 1 * B σ
    simp [b0]; /-> ⊢ avg (agree C 1) * (B σ * (ZZ G (cut G t C)) 1) = avg (agree C 1) * (ZZ G (cut G t C)) 1 * B σ -/ ring
  rw [mul_add, map_add, mul_comm M A, ZZ_cut G t hA hM, a0, zero_mul, zero_add] at h
  --> h : (ZZ G (cut G t C)) (M * B) ≤ 0
  simp only [dbl, h1]
  --> ⊢ avg ((fun σ => (P * M) σ * (avg (agree C 1) * (ZZ G (cut G t C)) 1 * B σ)) * wt G (cut G t C)) ≤ 0
  rw [show (fun σ => (P * M) σ * (avg (agree C 1) * ZZ G (cut G t C) 1 * B σ)) =
    (avg (agree C 1) * ZZ G (cut G t C) 1) • (P * (M * B)) by ext; simp; /-> x✝ : Cfg V  ⊢ P x✝ * M x✝ * (… * B x✝) = avg (agree C 1) * (ZZ G (cut G t C)) 1 * (P x✝ * (M x✝ * B x✝)) -/ ring,
    ← ZZ_def, map_smul, ZZ_cut G t hd (mul_mem hM hB)]
  --> ⊢ (avg (agree C 1) * (ZZ G (cut G t C)) 1) • (avg P * (ZZ G (cut G t C)) (M * B)) ≤ 0
  exact mul_nonpos_of_nonneg_of_nonpos (mul_nonneg (avg_nonneg fun σ => by unfold agree; /-> σ : Cfg V  ⊢ 0 ≤ if ∀ x ∈ C, 1 x = σ x then 1 else 0 -/ positivity)
    (ZZ_pos G (ht.cut G C)).le) (mul_nonpos_of_nonneg_of_nonpos hP.avg_nonneg h)

lemma dbl_step (L W Q : Obs V) (C : Finset V) (s : ℝ) (u v : V) (h : u ∈ C ∨ v ∈ C) :
    dbl L ((1 + s • (sp u * sp v)) * W) C Q = (1 - s ^ 2) * dbl L W C Q +
      2 * s * dbl L W (insert u (insert v C)) ((s • 1 + sp u * sp v) * Q) := by
  simp only [dbl, avg_def, Pi.mul_apply, mul_sum, sum_mul, ← sum_add_distrib]
  --> ⊢ ∑ x, ∑ i, nrm V * (Q x * (nrm V * (agree C x i * (L x • 1 - L) i * ((1 + s • (sp u * sp v)) i * W i))) * ((1 + s • (sp u * sp v)) x * W x)) = ∑ x, ∑ x_1, ((1 - s ^ 2) * (nrm V * (Q x * (nrm V * (agree C x x_1 * (L x • 1 - L) x_1 * W x_1)) * W x)) + 2 * s * (nrm V * ((s • 1 + sp u * sp v) x * Q x * (nrm V * (agree (insert u (insert v C)) x x_1 * (L x • 1 - L) x_1 * W x_1)) * W x)))
  refine sum_congr rfl fun σ _ => sum_congr rfl fun τ _ => ?_
  --> σ : Cfg V;  x✝¹ : σ ∈ univ;  τ : Cfg V;  x✝ : τ ∈ univ
  --> ⊢ nrm V * (Q σ * (nrm V * (agree C σ τ * (L σ • 1 - L) τ * ((1 + s • (sp u * sp v)) τ * W τ))) * ((1 + s • (sp u * sp v)) σ * W σ)) = (1 - s ^ 2) * (nrm V * (Q σ * (nrm V * (agree C σ τ * (L σ • 1 - L) τ * W τ)) * W σ)) + 2 * s * (nrm V * ((s • 1 + sp u * sp v) σ * Q σ * (nrm V * (agree (insert u (insert v C)) σ τ * (L σ • 1 - L) τ * W τ)) * W σ))
  simp only [agree, forall_mem_insert]
  by_cases k : ∀ x ∈ C, σ x = τ x
  --> k : ∀ x ∈ C, σ x = τ x  ⊢ (long)
  · have h := h.imp (k u) (k v)
    --> h : σ u = τ u ∨ σ v = τ v  ⊢ (long)
    simp only [eq_true k, Pi.add_apply, Pi.smul_apply, Pi.mul_apply, sp]
    --> ⊢ nrm V * (Q σ * (nrm V * ((if True then 1 else 0) * (L σ • 1 - L) τ * ((1 τ + s • (sg (τ u) * sg (τ v))) * W τ))) * ((1 σ + s • (sg (σ u) * sg (σ v))) * W σ)) = (1 - s ^ 2) * (nrm V * (Q σ * (nrm V * ((if True then 1 else 0) * (L σ • 1 - L) τ * W τ)) * W σ)) + 2 * s * (nrm V * ((s • 1 σ + sg (σ u) * sg (σ v)) * Q σ * (nrm V * ((if σ u = τ u ∧ σ v = τ v ∧ True then 1 else 0) * (L σ • 1 - L) τ * W τ)) * W σ))
    revert h
    --> h : u ∈ C ∨ v ∈ C  ⊢ σ u = τ u ∨ σ v = τ v → …
    rcases Int.units_eq_one_or (σ u) with a | a <;> rcases Int.units_eq_one_or (σ v) with b | b <;>
    rcases Int.units_eq_one_or (τ u) with c | c <;> rcases Int.units_eq_one_or (τ v) with d | d <;>
    simp [a, b, c, d, -mul_eq_mul_left_iff, -mul_eq_mul_right_iff] <;> ring
  --> k : ¬∀ x ∈ C, σ x = τ x  ⊢ (long)
  · simp [k]

theorem cone (ht : Ferro t) {L : Obs V} (hL : L ∈ Lin V) (y : ι → V) (B : Finset ι) (a : V)
    (h : ∀ C, a ∈ C → EE G (cut G t C) (mono y (B.filter (y · ∉ C)) * L) ≤ 0) :
    EE G t (mono y B * L) ≤ EE G t (mono y B * sp a) * EE G t (sp a * L) := by
  have key (U : Finset E) : ∀ (C : Finset V) P, ∀ C' ⊆ C, a ∈ C → (∀ e ∉ U, (G e).1 ∈ C ∨ (G e).2 ∈ C) → PD P → P ∈ Dep ↑C →
      dbl L (∏ e ∈ U, (1 + t e • bond G e)) C (P * mono y (B.filter (y · ∉ C'))) ≤ 0 := by
    induction U using Finset.strongInduction with | H U ih => ?_
    --> ih : ∀ t_1 ⊂ U, ∀ (C : Finset V) (P : Cfg V → ℝ), ∀ C' ⊆ C, a ∈ C → (∀ e ∉ t_1, (G e).1 ∈ C ∨ (G e).2 ∈ C) → PD P → P ∈ Dep ↑C → dbl L (∏ e ∈ t_1, (1 + t e • bond G e)) C (P * mono y ({x ∈ B | y x ∉ C'})) ≤ 0
    intro C P C' hC ha hU hP hd
    --> C : Finset V;  P : Cfg V → ℝ;  C' : Finset V;  hC : C' ⊆ C;  ha : a ∈ C
    --> hU : ∀ e ∉ U, (G e).1 ∈ C ∨ (G e).2 ∈ C;  hP : PD P;  hd : P ∈ Dep ↑C
    by_cases k : ∃ e ∈ U, (G e).1 ∈ C ∨ (G e).2 ∈ C
    --> k : ∃ e ∈ U, (G e).1 ∈ C ∨ (G e).2 ∈ C
    · obtain ⟨e, he, k⟩ := k
      --> e : E;  he : e ∈ U;  k : (G e).1 ∈ C ∨ (G e).2 ∈ C
      rw [← mul_prod_erase _ _ he, bond, dbl_step _ _ _ _ _ _ _ k, ← mul_assoc _ P]
      --> ⊢ (1 - t e ^ 2) * dbl L (∏ x ∈ U.erase e, (1 + t x • bond G x)) C (P * mono y ({x ∈ B | y x ∉ C'})) + 2 * t e * dbl L (∏ x ∈ U.erase e, (1 + t x • bond G x)) (insert (G e).1 (insert (G e).2 C)) ((t e • 1 + sp (G e).1 * sp (G e).2) * P * mono y ({x ∈ B | y x ∉ C'})) ≤ 0
      have ih := ih _ (erase_ssubset he)
      --> ih : ∀ (C : Finset V) (P : Cfg V → ℝ), ∀ C' ⊆ C, a ∈ C → (∀ e_1 ∉ U.erase e, (G e_1).1 ∈ C ∨ (G e_1).2 ∈ C) → PD P → P ∈ Dep ↑C → dbl L (∏ e ∈ U.erase e, (1 + t e • bond G e)) C (P * mono y ({x ∈ B | y x ∉ C'})) ≤ 0
      refine add_nonpos (mul_nonpos_of_nonneg_of_nonpos (by nlinarith [(ht e).1, (ht e).2]) ?_)
        (mul_nonpos_of_nonneg_of_nonpos (by linarith [ht e]) ?_)
      --> ⊢ dbl L (∏ x ∈ U.erase e, (1 + t x • bond G x)) C (P * mono y ({x ∈ B | y x ∉ C'})) ≤ 0
      · exact ih _ _ _ hC ha (by grind) hP hd
      --> ⊢ dbl L (∏ x ∈ U.erase e, (1 + t x • bond G x)) (insert (G e).1 (insert (G e).2 C)) ((t e • 1 + sp (G e).1 * sp (G e).2) * P * mono y ({x ∈ B | y x ∉ C'})) ≤ 0
      · exact ih _ _ _ (by grind) (by grind) (by grind) (.mul (.add (.smul .one (ht e).1) (.two _ _)) hP)
          (mul_mem (add_mem (Subalgebra.smul_mem _ (one_mem _) _) (mul_mem (sp_dep (by simp)) (sp_dep (by simp))))
            (dep_mono hd (by grind)))
    --> k : ¬∃ e ∈ U, (G e).1 ∈ C ∨ (G e).2 ∈ C
    · have e1 : ∏ e ∈ U, (1 + t e • bond G e) = wt G (cut G t C) := by
        refine prod_subset_one_on_sdiff (subset_univ _) (fun e he => ?_) fun e he => ?_
        --> e : E;  he : e ∈ univ \ U  ⊢ 1 + cut G t C e • bond G e = 1
        · simp [cut, hU e (by simpa using he)]
        --> e : E;  he : e ∈ U  ⊢ 1 + t e • bond G e = 1 + cut G t C e • bond G e
        · rw [cut, if_neg fun h => k ⟨e, he, h⟩]
      have e2 : mono y (B.filter (y · ∉ C')) = mono y (B.filter (y · ∈ C \ C')) * mono y (B.filter (y · ∉ C)) := by
        unfold mono
        --> ⊢ ∏ i ∈ B with y i ∉ C', sp (y i) = (∏ i ∈ B with y i ∈ C \ C', sp (y i)) * ∏ i ∈ B with y i ∉ C, sp (y i)
        rw [← prod_union (by simp +contextual [disjoint_filter])]
        --> ⊢ ∏ i ∈ B with y i ∉ C', sp (y i) = ∏ x ∈ {x ∈ B | y x ∈ C \ C'} ∪ {x ∈ B | y x ∉ C}, sp (y x)
        congr 1; /-> ⊢ {x ∈ B | y x ∉ C'} = {x ∈ B | y x ∈ C \ C'} ∪ {x ∈ B | y x ∉ C} -/ grind
      rw [e1, e2, ← mul_assoc]
      --> ⊢ dbl L (wt G (cut G t C)) C (P * mono y ({x ∈ B | y x ∈ C \ C'}) * mono y ({x ∈ B | y x ∉ C})) ≤ 0
      refine dbl_base G ht hL (hP.mul (.mono _ _)) (mul_mem hd (prod_mem fun i hi => sp_dep (by grind)))
        (prod_mem fun i hi => sp_dep (by grind)) ?_
      --> ⊢ (ZZ G (cut G t C)) (mono y ({x ∈ B | y x ∉ C}) * L) ≤ 0
      rw [ZZ_eq G (ht.cut G C)]
      --> ⊢ (EE G (cut G t C)) (mono y ({x ∈ B | y x ∉ C}) * L) * (ZZ G (cut G t C)) 1 ≤ 0
      exact mul_nonpos_of_nonpos_of_nonneg (h C ha) (ZZ_pos G (ht.cut G C)).le
  have k := key univ {a} 1 ∅ (by simp) (by simp) (by simp) .one (one_mem _)
  --> k : dbl L (∏ e, (1 + t e • bond G e)) {a} (1 * mono y ({x ∈ B | y x ∉ ∅})) ≤ 0
  have e1 (σ) : agree {a} σ = (1 / 2 : ℝ) • (1 + sp a σ • sp a) := by
    ext τ
    --> τ : Cfg V  ⊢ agree {a} σ τ = ((1 / 2) • (1 + sp a σ • sp a)) τ
    rcases Int.units_eq_one_or (σ a) with c | c <;> rcases Int.units_eq_one_or (τ a) with d | d <;>
      norm_num [agree, sp, c, d]
  have : dbl L (wt G t) {a} (mono y B) = ZZ G t ((1 / 2 : ℝ) •
      (ZZ G t 1 • (mono y B * L) - ZZ G t (sp a * L) • (mono y B * sp a))) := by
    simp only [dbl, ← ZZ_def, e1]
    --> ⊢ ((ZZ G t) fun σ => mono y B σ * (ZZ G t) ((1 / 2) • (1 + sp a σ • sp a) * (L σ • 1 - L))) = …
    congr 1; ext σ
    --> σ : Cfg V
    --> ⊢ mono y B σ * (ZZ G t) ((1 / 2) • (1 + sp a σ • sp a) * (L σ • 1 - L)) = ((1 / 2) • ((ZZ G t) 1 • (mono y B * L) - (ZZ G t) (sp a * L) • (mono y B * sp a))) σ
    simp [add_mul, mul_sub, ZZ_lin G t hL]; /-> ⊢ mono y B σ * (L σ * (2⁻¹ * (ZZ G t) 1)) - mono y B σ * (2⁻¹ * (sp a σ * (ZZ G t) (sp a * L))) = 2⁻¹ * ((ZZ G t) 1 * (mono y B σ * L σ)) - 2⁻¹ * ((ZZ G t) (sp a * L) * (mono y B σ * sp a σ)) -/ ring
  rw [one_mul, filter_true_of_mem (by simp), ← wt, this] at k
  --> k : (ZZ G t) ((1 / 2) • ((ZZ G t) 1 • (mono y B * L) - (ZZ G t) (sp a * L) • (mono y B * sp a))) ≤ 0
  have := ZZ_pos G ht
  --> this : 0 < (ZZ G t) 1
  simp only [map_smul, map_sub, smul_eq_mul] at k
  --> k : 1 / 2 * ((ZZ G t) 1 * (ZZ G t) (mono y B * L) - (ZZ G t) (sp a * L) * (ZZ G t) (mono y B * sp a)) ≤ 0
  simp only [EE_def]; field_simp; /-> ⊢ (ZZ G t) (mono y B * L) * (ZZ G t) 1 ≤ (ZZ G t) (mono y B * sp a) * (ZZ G t) (sp a * L) -/ linarith

theorem gauss (ht : Ferro t) {L : Obs V} (hL : L ∈ Lin V) (y : ι → V) (γ : ι → ℝ) (B : Finset ι)
    (h0 : ∀ i ∈ B, 0 ≤ γ i) (h : ∀ i ∈ B, ∀ C, y i ∉ C → EE G (cut G t C) (sp (y i) * L) ≤ γ i) :
    EE G t (mono y B * L) ≤ ∑ i ∈ B, γ i * EE G t (mono y B * sp (y i)) := by
  induction B using Finset.strongInduction generalizing t with | H B ih => ?_
  --> ih : ∀ t ⊂ B, ∀ {t_1 : E → ℝ}, Ferro t_1 → (∀ i ∈ t, 0 ≤ γ i) → (∀ i ∈ t, ∀ (C : Finset V), y i ∉ C → (EE G (cut G t_1 C)) (sp (y i) * L) ≤ γ i) → (EE G t_1) (mono y t * L) ≤ ∑ i ∈ t, γ i * (EE G t_1) (mono y t * sp (y i))
  obtain rfl | ⟨a, ha⟩ := B.eq_empty_or_nonempty
  --> ih : ∀ t ⊂ ∅, ∀ {t_1 : E → ℝ}, Ferro t_1 → (∀ i ∈ t, 0 ≤ γ i) → (∀ i ∈ t, ∀ (C : Finset V), y i ∉ C → (EE G (cut G t_1 C)) (sp (y i) * L) ≤ γ i) → (EE G t_1) (mono y t * L) ≤ ∑ i ∈ t, γ i * (EE G t_1) (mono y t * sp (y i))
  --> h0 : ∀ i ∈ ∅, 0 ≤ γ i
  --> h : ∀ i ∈ ∅, ∀ (C : Finset V), y i ∉ C → (EE G (cut G t C)) (sp (y i) * L) ≤ γ i
  --> ⊢ (EE G t) (mono y ∅ * L) ≤ ∑ i ∈ ∅, γ i * (EE G t) (mono y ∅ * sp (y i))
  · simp [mono, EE_def, ZZ_lin G t hL]
  --> a : ι;  ha : a ∈ B
  have k := cone G ht (sub_mem hL (sum_lin (B.erase a) γ y)) y B (y a)
  --> k : (∀ (C : Finset V), y a ∈ C → (EE G (cut G t C)) (mono y ({x ∈ B | y x ∉ C}) * (L - ∑ i ∈ B.erase a, γ i • sp (y i))) ≤ 0) → (EE G t) (mono y B * (L - ∑ i ∈ B.erase a, γ i • sp (y i))) ≤ (EE G t) (mono y B * sp (y a)) * (EE G t) (sp (y a) * (L - ∑ i ∈ B.erase a, γ i • sp (y i)))
  simp only [mul_sub, map_sub, mul_sum _ _ (_ : Obs V), map_sum, mul_smul_comm, map_smul, smul_eq_mul] at k
  --> k : (∀ (C : Finset V), y a ∈ C → (EE G (cut G t C)) (mono y ({x ∈ B | y x ∉ C}) * L) - ∑ x ∈ B.erase a, γ x * (EE G (cut G t C)) (mono y ({x ∈ B | y x ∉ C}) * sp (y x)) ≤ 0) → (EE G t) (mono y B * L) - ∑ x ∈ B.erase a, γ x * (EE G t) (mono y B * sp (y x)) ≤ (EE G t) (mono y B * sp (y a)) * (EE G t) (sp (y a) * L) - (EE G t) (mono y B * sp (y a)) * ∑ x ∈ B.erase a, γ x * (EE G t) (sp (y a) * sp (y x))
  have k := k fun C hC => by
    --> C : Finset V;  hC : y a ∈ C
    --> ⊢ (EE G (cut G t C)) (mono y ({x ∈ B | y x ∉ C}) * L) - ∑ x ∈ B.erase a, γ x * (EE G (cut G t C)) (mono y ({x ∈ B | y x ∉ C}) * sp (y x)) ≤ 0
    have hs : B.filter (y · ∉ C) ⊆ B.erase a := by grind
    refine sub_nonpos.2 ((ih _ (hs.trans_ssubset (erase_ssubset ha)) (ht.cut G C) (by grind) fun i hi D hD => ?_).trans
      (sum_le_sum_of_subset_of_nonneg hs fun i hi _ =>
        mul_nonneg (h0 i (mem_of_mem_erase hi)) (gks1 G (ht.cut G C) (.mul (.mono _ _) (.sp _)))))
    --> i : ι;  hi : i ∈ {x ∈ B | y x ∉ C};  D : Finset V;  hD : y i ∉ D
    --> ⊢ (EE G (cut G (cut G t C) D)) (sp (y i) * L) ≤ γ i
    rw [cut_cut]; /-> ⊢ (EE G (cut G t (D ∪ C))) (sp (y i) * L) ≤ γ i -/ exact h i (by grind) _ (by grind)
  --> k : (EE G t) (mono y B * L) - ∑ x ∈ B.erase a, γ x * (EE G t) (mono y B * sp (y x)) ≤ (EE G t) (mono y B * sp (y a)) * (EE G t) (sp (y a) * L) - (EE G t) (mono y B * sp (y a)) * ∑ x ∈ B.erase a, γ x * (EE G t) (sp (y a) * sp (y x))
  have h1 := h a ha ∅ (by simp)
  --> h1 : (EE G (cut G t ∅)) (sp (y a) * L) ≤ γ a
  have h2 := gks1 G ht (.mul (.mono y B) (.sp (y a)))
  --> h2 : 0 ≤ (EE G t) (mono y B * sp (y a))
  have h3 : 0 ≤ ∑ i ∈ B.erase a, γ i * EE G t (sp (y a) * sp (y i)) :=
    sum_nonneg fun i hi => mul_nonneg (h0 i (mem_of_mem_erase hi)) (gks1 G ht (.two _ _))
  rw [cut_empty] at h1
  --> h1 : (EE G t) (sp (y a) * L) ≤ γ a
  rw [← add_sum_erase _ _ ha]
  --> ⊢ (EE G t) (mono y B * L) ≤ γ a * (EE G t) (mono y B * sp (y a)) + ∑ x ∈ B.erase a, γ x * (EE G t) (mono y B * sp (y x))
  nlinarith

theorem newman (ht : Ferro t) (y : ι → V) (B : Finset ι) (z : V) :
    EE G t (mono y B * sp z) ≤ ∑ i ∈ B, EE G t (sp (y i) * sp z) * EE G t (mono y B * sp (y i)) :=
  gauss G ht (sp_lin z) y _ B (fun _ _ => gks1 G ht (.two _ _))
    fun _ _ C _ => EE_mono G (ht.cut G C) ht (cut_le G ht C) (.two _ _)

end
end Is

end

section -- C.Lat


/-! Quotients of the lattice, and the link with `Problem.magnetisation`. -/
namespace Is
noncomputable section
open Finset hiding box
open Problem
variable {V : Type} [Fintype V] [DecidableEq V]

lemma EE_iso {E : Type} [Fintype E] [DecidableEq E] (G : E → V × V) (t) {C : Finset V} {x y} (hx : x ∉ C) (hy : y ∈ C) :
    EE G (cut G t C) (sp x * sp y) = 0 := by
  rw [EE_def, mul_comm, ZZ_cut G t (sp_dep hy) (sp_dep hx)]; /-> ⊢ avg (sp y) * (ZZ G (cut G t C)) (sp x) / (ZZ G (cut G t C)) 1 = 0 -/ simp

def pin (A : Finset V) : Obs V := ∏ z ∈ A, (1 + sp z)
lemma pin_eq (A : Finset V) (σ) : pin A σ = if ∀ z ∈ A, σ z = 1 then 2 ^ A.card else 0 := by
  rw [← prod_const, pin, Finset.prod_apply]
  --> ⊢ ∏ c ∈ A, (1 + sp c) σ = if ∀ z ∈ A, σ z = 1 then ∏ _x ∈ A, 2 else 0
  convert prod_ite_zero (p := fun z => σ z = 1) (s := A) (f := fun _ => (2 : ℝ)) with z
  --> z : V;  a✝ : z ∈ A  ⊢ (1 + sp z) σ = if σ z = 1 then 2 else 0
  rcases Int.units_eq_one_or (σ z) with h | h <;> norm_num [sp, h]
lemma PD.pin (A : Finset V) : PD (pin A) := .prod fun _ _ => .add .one (.sp _)
lemma pin_pos {E : Type} [Fintype E] [DecidableEq E] (G : E → V × V) {t} (ht : Ferro t) (A) : 0 < EE G t (pin A) := by
  rw [pin, prod_one_add, map_sum]
  --> ⊢ 0 < ∑ x ∈ A.powerset, (EE G t) (∏ i ∈ x, sp i)
  exact sum_pos' (fun B _ => gks1 G ht (.mono id B)) ⟨∅, by simp [EE_one G ht]⟩

variable [AddCommGroup V] (π : Site →+ V)

def uv (i : Fin 3) : Site := Pi.single i 1
def lat (e : V × Fin 3) : V × V := (e.1, e.1 + π (uv e.2))
def hom (T : Fin 3 → ℝ) (e : V × Fin 3) : ℝ := T e.2
def th (β : ℝ) (i : Fin 3) : ℝ := Real.tanh (β * coupling i)

lemma coupling_pos (i) : 0 < coupling i := by fin_cases i <;> norm_num [coupling]
lemma tanh_eq (x : ℝ) : Real.tanh x = 1 - 2 / (Real.exp (2 * x) + 1) := by
  rw [Real.tanh_eq, two_mul, Real.exp_add, Real.exp_neg]; field_simp; /-> ⊢ Real.exp x ^ 2 - 1 = Real.exp x ^ 2 + 1 - 2 -/ ring
lemma th_mono {a b : ℝ} (h : a ≤ b) (i) : th a i ≤ th b i := by
  have := coupling_pos i
  --> this : 0 < coupling i
  simp only [th, tanh_eq]; /-> ⊢ 1 - 2 / (Real.exp (2 * (a * coupling i)) + 1) ≤ 1 - 2 / (Real.exp (2 * (b * coupling i)) + 1) -/ gcongr
lemma th_ferro {β : ℝ} (h : 0 ≤ β) : Ferro (th β) :=
  fun i => ⟨by simpa [th] using th_mono h i, Real.tanh_lt_one _⟩
lemma Ferro.hom {T} (h : Ferro T) : Ferro (hom (V := V) T) := fun _ => h _

lemma mem_bx {n : ℕ} {x : Site} : x ∈ box n ↔ ∀ i, -(n : ℤ) ≤ x i ∧ x i ≤ n := by simp [box]
lemma bx_mono {n m : ℕ} (h : n ≤ m) : box n ⊆ box m := fun x => by simp only [mem_bx]; /-> ⊢ (∀ (i : Fin 3), -↑n ≤ x i ∧ x i ≤ ↑n) → ∀ (i : Fin 3), -↑m ≤ x i ∧ x i ≤ ↑m -/ grind
lemma bx_zero (n) : 0 ∈ box n := by simp [mem_bx]
lemma bx_step {n x} (h : x ∈ box n) (i) : x + uv i ∈ box (n + 1) ∧ x - uv i ∈ box (n + 1) := by
  simp only [mem_bx, uv, Pi.add_apply, Pi.sub_apply, Pi.single_apply] at *; /-> h : ∀ (i : Fin 3), -↑n ≤ x i ∧ x i ≤ ↑n  ⊢ (∀ (i_1 : Fin 3), (-↑(n + 1) ≤ x i_1 + if i_1 = i then 1 else 0) ∧ (x i_1 + if i_1 = i then 1 else 0) ≤ ↑(n + 1)) ∧ ∀ (i_1 : Fin 3), (-↑(n + 1) ≤ x i_1 - if i_1 = i then 1 else 0) ∧ (x i_1 - if i_1 = i then 1 else 0) ≤ ↑(n + 1) -/ grind

def Touch (n : ℕ) (e : V × Fin 3) : Prop := (lat π e).1 ∈ (box n).image π ∨ (lat π e).2 ∈ (box n).image π
lemma Touch.mem {π : Site →+ V} {n e} (h : Touch π n e) :
    (lat π e).1 ∈ (box (n + 1)).image π ∧ (lat π e).2 ∈ (box (n + 1)).image π := by
  simp only [Touch, mem_image, lat] at *
  --> h : (∃ a ∈ box n, π a = e.1) ∨ ∃ a ∈ box n, π a = e.1 + π (uv e.2)
  --> ⊢ (∃ a ∈ box (n + 1), π a = e.1) ∧ ∃ a ∈ box (n + 1), π a = e.1 + π (uv e.2)
  obtain ⟨x, h, k⟩ | ⟨x, h, k⟩ := h
  --> x : Site;  h : x ∈ box n;  k : π x = e.1
  · exact ⟨⟨x, bx_mono n.le_succ h, k⟩, _, (bx_step h e.2).1, by simp [k]⟩
  --> x : Site;  h : x ∈ box n;  k : π x = e.1 + π (uv e.2)
  · exact ⟨⟨_, (bx_step h e.2).2, by simp [k]⟩, x, bx_mono n.le_succ h, k⟩

theorem mag_eq {n : ℕ} {β : ℝ} (hπ : Set.InjOn π (box (n + 2))) {t} (ht : Ferro t)
    (h : ∀ e, Touch π n e → t e = th β e.2) : magnetisation β n =
      EE (lat π) t (sp 0 * pin ((box n).image π)ᶜ) / EE (lat π) t (pin ((box n).image π)ᶜ) := by
  let c (S : Finset Site) : Cfg V := fun v => if v ∈ S.image π then -1 else 1
  have b2 : box n ⊆ box (n + 2) := bx_mono (by omega)
  have b1 : box (n + 1) ⊆ box (n + 2) := bx_mono (by omega)
  have h0 {S} (hS : S ⊆ box n) {x} (hx : x ∈ box (n + 2)) : π x ∈ S.image π ↔ x ∈ S := by
    simpa using hπ.mem_image_iff (s₁ := S) (hS.trans b2) hx
  have h1 {S} (hS : S ⊆ box n) {x} (hx : x ∈ box (n + 2)) : sp (π x) (c S) = spin S x := by
    simp only [sp, c, h0 hS hx, spin]; /-> ⊢ sg (if x ∈ S then -1 else 1) = if x ∈ S then -1 else 1 -/ split_ifs <;> simp
  have h2 {S} (hS : S ⊆ box n) {e} (he : ¬ Touch π n e) : bond (lat π) e (c S) = 1 := by
    have := image_subset_image (f := π) hS
    --> this : image (⇑π) S ⊆ image (⇑π) (box n)
    simp only [bond, sp, c, Pi.mul_apply]
    --> ⊢ sg (if (lat π e).1 ∈ image (⇑π) S then -1 else 1) * sg (if (lat π e).2 ∈ image (⇑π) S then -1 else 1) = 1
    rw [if_neg fun h => he (.inl (this h)), if_neg fun h => he (.inr (this h))]; /-> ⊢ sg 1 * sg 1 = 1 -/ simp
  obtain ⟨K, hK, h3⟩ : ∃ K > 0, ∀ S ⊆ box n, wt (lat π) t (c S) = K * weight β n S := by
    refine ⟨(∏ e, (1 + t e)) * Real.exp (-β * ∑ x ∈ box (n + 1), ∑ i, coupling i),
      mul_pos (prod_pos fun e _ => by linarith [ht e]) (Real.exp_pos _), fun S hS => ?_⟩
    --> S : Finset Site;  hS : S ⊆ box n
    --> ⊢ wt (lat π) t (c S) = (∏ e, (1 + t e)) * Real.exp (-β * ∑ x ∈ box (n + 1), ∑ i, coupling i) * weight β n S
    have (e : V × Fin 3) : 1 + t e * bond (lat π) e (c S) = (1 + t e) * Real.exp (β * coupling e.2 * (bond (lat π) e (c S) - 1)) := by
      by_cases he : Touch π n e
      --> he : Touch π n e
      · rcases bond_cases (lat π) e (c S) with k | k
        --> k : bond (lat π) e (c S) = 1
        · simp [k]
        --> k : bond (lat π) e (c S) = -1
        rw [k, h e he, th, tanh_eq, show β * coupling e.2 * (-1 - 1) = -(2 * (β * coupling e.2)) by ring, Real.exp_neg]
        --> ⊢ 1 + (1 - 2 / (Real.exp (2 * (β * coupling e.2)) + 1)) * -1 = (1 + (1 - 2 / (Real.exp (2 * (β * coupling e.2)) + 1))) * (Real.exp (2 * (β * coupling e.2)))⁻¹
        field_simp; /-> ⊢ Real.exp (2 * β * coupling e.2) * (Real.exp (2 * β * coupling e.2) + 1 + -(Real.exp (2 * β * coupling e.2) + 1 - 2)) = Real.exp (2 * β * coupling e.2) + 1 + (Real.exp (2 * β * coupling e.2) + 1 - 2) -/ ring
      --> he : ¬Touch π n e
      · simp [h2 hS he]
    rw [wt_apply, prod_congr rfl fun e _ => this e, prod_mul_distrib, ← Real.exp_sum, weight, mul_assoc, ← Real.exp_add]
    --> ⊢ (∏ x, (1 + t x)) * Real.exp (∑ x, β * coupling x.2 * (bond (lat π) x (c S) - 1)) = (∏ e, (1 + t e)) * Real.exp (-β * ∑ x ∈ box (n + 1), ∑ i, coupling i + β * ∑ x ∈ box (n + 1), ∑ i, coupling i * spin S x * spin S (x + Pi.single i 1))
    congr 2
    --> ⊢ ∑ x, β * coupling x.2 * (bond (lat π) x (c S) - 1) = -β * ∑ x ∈ box (n + 1), ∑ i, coupling i + β * ∑ x ∈ box (n + 1), ∑ i, coupling i * spin S x * spin S (x + Pi.single i 1)
    simp only [mul_sum, ← sum_add_distrib, Fintype.sum_prod_type]
    --> ⊢ ∑ x, ∑ x_1, β * coupling x_1 * (bond (lat π) (x, x_1) (c S) - 1) = ∑ x ∈ box (n + 1), ∑ x_1, (-β * coupling x_1 + β * (coupling x_1 * spin S x * spin S (x + Pi.single x_1 1)))
    refine (sum_of_injOn π (hπ.mono b1) (by simp) (fun v _ hv => sum_eq_zero fun i _ => ?_)
      fun x hx => sum_congr rfl fun i _ => ?_).symm
    --> v : V;  x✝¹ : v ∈ univ;  hv : v ∉ ⇑π '' ↑(box (n + 1));  i : Fin 3;  x✝ : i ∈ univ
    --> ⊢ β * coupling i * (bond (lat π) (v, i) (c S) - 1) = 0
    · rw [h2 hS fun k => hv (by simpa [lat] using k.mem.1)]; /-> ⊢ β * coupling i * (1 - 1) = 0 -/ simp
    --> x : Site;  hx : x ∈ box (n + 1);  i : Fin 3;  x✝ : i ∈ univ
    --> ⊢ -β * coupling i + β * (coupling i * spin S x * spin S (x + Pi.single i 1)) = β * coupling i * (bond (lat π) (π x, i) (c S) - 1)
    · simp only [bond, lat, ← map_add, Pi.mul_apply, h1 hS (b1 hx), h1 hS (bx_step hx i).1]; unfold uv; /-> ⊢ … = β * coupling i * (spin S x * spin S (x + Pi.single i 1) - 1) -/ ring
  have h4 (F : Obs V) : ∑ σ, F σ * pin ((box n).image π)ᶜ σ * wt (lat π) t σ =
      2 ^ ((box n).image π)ᶜ.card * K * ∑ S ∈ (box n).powerset, F (c S) * weight β n S := by
    rw [mul_sum]
    --> ⊢ … = ∑ i ∈ (box n).powerset, 2 ^ #(image (⇑π) (box n))ᶜ * K * (F (c i) * weight β n i)
    refine (sum_of_injOn c (fun S hS S' hS' e => ?_) (by simp) (fun σ _ hσ => ?_) fun S hS => ?_).symm
    --> S : Finset Site;  hS : S ∈ ↑(box n).powerset;  S' : Finset Site;  hS' : S' ∈ ↑(box n).powerset
    --> e : c S = c S'  ⊢ S = S'
    · rw [mem_coe, mem_powerset] at hS hS'
      --> hS : S ⊆ box n;  hS' : S' ⊆ box n
      ext x
      --> x : Site  ⊢ x ∈ S ↔ x ∈ S'
      by_cases hx : x ∈ box n
      --> hx : x ∈ box n
      · have := (e ▸ h1 hS (b2 hx)).symm.trans (h1 hS' (b2 hx))
        --> this : spin S x = spin S' x
        unfold spin at this; /-> this : (if x ∈ S then -1 else 1) = if x ∈ S' then -1 else 1 -/ split_ifs at this <;> first | tauto | norm_num at this
      --> hx : x ∉ box n
      · exact iff_of_false (fun h => hx (hS h)) fun h => hx (hS' h)
    --> σ : Cfg V;  x✝ : σ ∈ univ;  hσ : σ ∉ c '' ↑(box n).powerset
    --> ⊢ F σ * pin (image (⇑π) (box n))ᶜ σ * wt (lat π) t σ = 0
    · rw [pin_eq, if_neg]; /-> ⊢ F σ * 0 * wt (lat π) t σ = 0 -/ simp
      --> ⊢ ¬∀ z ∈ (image (⇑π) (box n))ᶜ, σ z = 1
      refine fun k => hσ ⟨(box n).filter fun x => σ (π x) = -1, mem_powerset.2 (filter_subset _ _), funext fun v => ?_⟩
      --> k : ∀ z ∈ (image (⇑π) (box n))ᶜ, σ z = 1;  v : V  ⊢ c ({x ∈ box n | σ (π x) = -1}) v = σ v
      have := Int.units_eq_one_or (σ v)
      --> this : σ v = 1 ∨ σ v = -1
      have k := k v
      --> k : v ∈ (image (⇑π) (box n))ᶜ → σ v = 1
      dsimp only [c]
      --> ⊢ (if v ∈ image (⇑π) ({x ∈ box n | σ (π x) = -1}) then -1 else 1) = σ v
      split_ifs with m <;> simp only [mem_compl, mem_image, mem_filter] at k m <;> clear * - this k m <;> grind
    --> S : Finset Site;  hS : S ∈ (box n).powerset
    --> ⊢ 2 ^ #(image (⇑π) (box n))ᶜ * K * (F (c S) * weight β n S) = F (c S) * pin (image (⇑π) (box n))ᶜ (c S) * wt (lat π) t (c S)
    · rw [mem_powerset] at hS
      --> hS : S ⊆ box n
      rw [pin_eq, if_pos fun z hz => if_neg fun k => mem_compl.1 hz (image_subset_image hS k), h3 S hS]; /-> ⊢ … = F (c S) * 2 ^ #(image (⇑π) (box n))ᶜ * (K * weight β n S) -/ ring
  have h5 := h4 1
  --> h5 : ∑ σ, 1 σ * pin (image (⇑π) (box n))ᶜ σ * wt (lat π) t σ = 2 ^ #(image (⇑π) (box n))ᶜ * K * ∑ S ∈ (box n).powerset, 1 (c S) * weight β n S
  simp only [Pi.one_apply, one_mul] at h5
  --> h5 : ∑ x, pin (image (⇑π) (box n))ᶜ x * wt (lat π) t x = 2 ^ #(image (⇑π) (box n))ᶜ * K * ∑ x ∈ (box n).powerset, weight β n x
  simp only [EE_sum, Pi.mul_apply, h4, h5]
  --> ⊢ magnetisation β n = ((2 ^ #(image (⇑π) (box n))ᶜ * K * ∑ S ∈ (box n).powerset, sp 0 (c S) * weight β n S) / ∑ σ, wt (lat π) t σ) / ((2 ^ #(image (⇑π) (box n))ᶜ * K * ∑ x ∈ (box n).powerset, weight β n x) / ∑ σ, wt (lat π) t σ)
  rw [div_div_div_cancel_right₀ (sum_pos (fun σ _ => wt_pos _ ht σ) univ_nonempty).ne',
    mul_div_mul_left _ _ (by positivity), magnetisation]
  --> ⊢ (∑ S ∈ (box n).powerset, spin S 0 * weight β n S) / ∑ S ∈ (box n).powerset, weight β n S = (∑ S ∈ (box n).powerset, sp 0 (c S) * weight β n S) / …
  congr 1
  --> ⊢ ∑ S ∈ (box n).powerset, spin S 0 * weight β n S = ∑ S ∈ (box n).powerset, sp 0 (c S) * weight β n S
  exact sum_congr rfl fun S hS => by rw [← h1 (mem_powerset.1 hS) (bx_zero _), map_zero]

abbrev Tor (L : ℕ) := Fin 3 → ZMod L
def pr (L : ℕ) : Site →+ Tor L := AddMonoidHom.compLeft (Int.castAddHom _) _
lemma pr_apply (L x i) : pr L x i = x i := rfl
lemma pr_inj {L n : ℕ} (h : 2 * n < L) : Set.InjOn (pr L) (box n) := fun x hx y hy e => by
  --> ⊢ x = y
  ext i
  --> i : Fin 3  ⊢ x i = y i
  have := mem_bx.1 hx i
  --> this : -↑n ≤ x i ∧ x i ≤ ↑n
  have := mem_bx.1 hy i
  --> this : -↑n ≤ y i ∧ y i ≤ ↑n
  have := Int.eq_zero_of_abs_lt_dvd ((ZMod.intCast_eq_intCast_iff_dvd_sub (x i) (y i) L).1 (congrFun e i)) (by grind)
  --> this : y i - x i = 0
  omega

end
end Is

end

section -- S.RP


/-! Reflection positivity with contact terms, and the infrared bound for flows. -/
namespace Is
noncomputable section
open Finset hiding box
open Problem Function Filter Topology
variable {V W E ι : Type}

def pull (f : Cfg W → Cfg V) : Obs V →ₐ[ℝ] Obs W := AlgHom.pi fun σ => Pi.evalAlgHom ℝ _ (f σ)
def rl (f : V → W) : Obs V →ₐ[ℝ] Obs W := pull (· ∘ f)
lemma rl_apply (f : V → W) (F σ) : rl f F σ = F (σ ∘ f) := rfl
@[simp] lemma rl_sp (f : V → W) (x) : rl f (sp x) = sp (f x) := rfl
lemma rl_rl (f : W → E) (g : V → W) (F) : rl f (rl g F) = rl (f ∘ g) F := rfl
lemma rl_inv {θ : V → V} (h : Involutive θ) (F) : rl θ (rl θ F) = F := by rw [rl_rl, h.comp_self]; /-> ⊢ (rl id) F = F -/ rfl

variable [Fintype V] [DecidableEq V] [Fintype E] [DecidableEq E] [Fintype ι]
variable (G : E → V × V) (t : E → ℝ) (θ : V → V) (η : E → E) (H : Set V)

structure Symm : Prop where
  inv : Involutive θ
  inv' : Involutive η
  cp : ∀ e, t (η e) = t e
  ed : ∀ e, G (η e) = (θ (G e).1, θ (G e).2) ∨ G (η e) = (θ (G e).2, θ (G e).1)
def Inn (e : E) := (G e).1 ∈ H ∧ (G e).2 ∈ H
def Cross (e : E) (x : V) := η e = e ∧ θ x ∈ H ∧ (G e = (x, θ x) ∨ G e = (θ x, x))
structure Mirror (x : E → V) : Prop extends Symm G t θ η where
  fix : ∀ x ∈ H, θ x ∈ H → θ x = x
  side : ∀ e, Inn G H e ∨ Inn G H (η e) ∨ Cross G θ η H e (x e)

inductive RK : (ι → ι → Obs V) → Prop
  | base (c : ℝ) (F : ι → Obs V) : 0 ≤ c → (∀ a, F a ∈ Dep H) → RK fun a b => c • (rl θ (F a) * F b)
  | add {K L} : RK K → RK L → RK (K + L)
  | mul {K L} : RK K → RK L → RK (K * L)

def grd (e : E) : Obs V := sp (G e).2 - sp (G e).1
def flow (j : E → ℝ) : Obs V := ∑ e, j e • grd G e
def res (e : E) : ℝ := t e + (t e)⁻¹ - 2 * EE G t (bond G e)
def Dom (P : Set E) (l : ℝ) := ∀ j : E → ℝ, (∀ e ∉ P, j e = 0) → EE G t (flow G j ^ 2) ≤ l * ∑ e, res G t e * j e ^ 2

variable {G t θ η H} {x : E → V}

lemma avg_rl (h : Involutive θ) (F) : avg (rl θ F) = avg F :=
  avg_equiv (Involutive.toPerm (· ∘ θ) fun σ => funext fun x => congrArg σ (h x)) F
lemma Symm.bond (h : Symm G t θ η) (e) : rl θ (bond G e) = bond G (η e) := by
  rcases h.ed e with k | k <;> simp [Is.bond, k, mul_comm]
lemma Symm.EE (h : Symm G t θ η) (F) : EE G t (rl θ F) = EE G t F := by
  have : rl θ (wt G t) = wt G t := by
    rw [wt, map_prod]
    --> ⊢ ∏ x, (rl θ) (1 + t x • Is.bond G x) = ∏ e, (1 + t e • Is.bond G e)
    exact Fintype.prod_bijective η h.inv'.bijective _ _ (by simp [h.bond, h.cp])
  rw [EE_def, EE_def, ZZ_def _ _ F, ← avg_rl h.inv, map_mul, this, ZZ_def]

lemma avg_rp (h : Involutive θ) (hf : ∀ x ∈ H, θ x ∈ H → θ x = x) {F} (hF : F ∈ Dep H) : 0 ≤ avg (rl θ F * F) := by
  classical
  let s := {x ∈ H | θ x ∉ H}
  let m (p : Cfg V × Cfg V) : Cfg V × Cfg V := (s.piecewise p.2 p.1, s.piecewise p.1 p.2)
  have hm : Involutive m := fun p => by
    --> p : Cfg V × Cfg V  ⊢ m (m p) = p
    refine Prod.ext (funext fun x => ?_) (funext fun x => ?_) <;> by_cases hx : x ∈ s <;> simp [m, hx]
  let B : Obs V := fun σ => avg fun τ => F (m (σ, τ)).1
  have key (K) (hK : K ∈ Dep sᶜ) : avg (K * F) = avg (K * B) := by
    rw [← one_mul (avg (K * F)), ← avg_one (V := V)]
    --> ⊢ avg 1 * avg (K * F) = avg (K * B)
    simp only [avg_def, B, Pi.mul_apply, mul_sum, sum_mul, ← Fintype.sum_prod_type']
    --> ⊢ ∑ x, nrm V * 1 x.2 * (nrm V * (K x.1 * F x.1)) = ∑ i, nrm V * (K i.1 * (nrm V * F (m (i.1, i.2)).1))
    refine (Fintype.sum_bijective m hm.bijective _ _ fun p => ?_).symm
    --> p : Cfg V × Cfg V
    --> ⊢ nrm V * (K p.1 * (nrm V * F (m (p.1, p.2)).1)) = nrm V * 1 (m p).2 * (nrm V * (K (m p).1 * F (m p).1))
    rw [hK p.1 (m p).1 fun x hx => (s.piecewise_eq_of_notMem _ _ hx).symm]; rw [Pi.one_apply]; /-> ⊢ nrm V * (K (m p).1 * (nrm V * F (m (p.1, p.2)).1)) = nrm V * 1 * (nrm V * (K (m p).1 * F (m p).1)) -/ ring
  have hB : B ∈ Dep (H \ s) := fun σ σ' e => congrArg avg (funext fun τ => hF _ _ fun x hx => by
    --> σ σ' : Cfg V;  e : ∀ x ∈ H \ s, σ x = σ' x;  τ : Cfg V;  x : V;  hx : x ∈ H
    --> ⊢ (m (σ, τ)).1 x = (m (σ', τ)).1 x
    by_cases k : x ∈ s <;> simp [m, k, e, hx])
  have e : rl θ B = B := funext fun σ => hB _ _ fun x hx => congrArg σ (by grind)
  rw [key (rl θ F) fun σ τ e => hF _ _ fun x hx => e _ fun k => k.2 (by rwa [h x]), ← avg_rl h, map_mul, rl_inv h, e,
    mul_comm, key _ (dep_mono hB fun _ h => h.2)]
  --> ⊢ 0 ≤ avg (B * B)
  exact avg_nonneg fun _ => mul_self_nonneg _

lemma RK.congr {K L : ι → ι → Obs V} (h : RK θ H K) (e : ∀ a b, L a b = K a b) : RK θ H L := funext₂ e ▸ h
lemma RK.pos (h : Involutive θ) (hf : ∀ x ∈ H, θ x ∈ H → θ x = x) {K : ι → ι → Obs V} (k : RK θ H K) :
    0 ≤ ∑ a, ∑ b, avg (K a b) := by
  let P (L : ι → ι → Obs V) := ∀ F : ι → Obs V, (∀ a, F a ∈ Dep H) → 0 ≤ ∑ a, ∑ b, avg (rl θ (F a) * F b * L a b)
  have key : ∀ L, P L → P (K * L) := by
    induction k with
    | base c F hc hF =>
      --> c : ℝ;  F : ι → Cfg V → ℝ;  hc : 0 ≤ c;  hF : ∀ (a : ι), F a ∈ Dep H
      --> ⊢ ∀ (L : ι → ι → Cfg V → ℝ), P L → P ((fun a b => c • ((rl θ) (F a) * F b)) * L)
      refine fun L hL B hB => (mul_nonneg hc (hL _ fun a => mul_mem (hB a) (hF a))).trans_eq ?_
      --> L : ι → ι → Cfg V → ℝ;  hL : P L;  B : ι → Cfg V → ℝ;  hB : ∀ (a : ι), B a ∈ Dep H
      --> ⊢ c * ∑ a, ∑ b, avg ((rl θ) (B a * F a) * (B b * F b) * L a b) = ∑ a, ∑ b, avg ((rl θ) (B a) * B b * … a b)
      simp [mul_sum]; congr! 4; /-> x✝¹ : ι;  a✝¹ : x✝¹ ∈ univ;  x✝ : ι;  a✝ : x✝ ∈ univ  ⊢ (rl θ) (B x✝¹) * (rl θ) (F x✝¹) * (B x✝ * F x✝) * L x✝¹ x✝ = (rl θ) (B x✝¹) * B x✝ * ((rl θ) (F x✝¹) * F x✝ * L x✝¹ x✝) -/ ring
    --> a✝¹ : RK θ H K✝;  a✝ : RK θ H L✝;  k : ∀ (L : ι → ι → Cfg V → ℝ), P L → P (K✝ * L)
    --> m : ∀ (L : ι → ι → Cfg V → ℝ), P L → P (L✝ * L)  ⊢ ∀ (L : ι → ι → Cfg V → ℝ), P L → P ((K✝ + L✝) * L)
    | add _ _ k m => intro L h F hF; /-> L : ι → ι → Cfg V → ℝ;  h : P L;  F : ι → Cfg V → ℝ;  hF : ∀ (a : ι), F a ∈ Dep H  ⊢ 0 ≤ ∑ a, ∑ b, avg ((rl θ) (F a) * F b * ((K✝ + L✝) * L) a b) -/ simpa [add_mul, mul_add, sum_add_distrib] using add_nonneg (k L h F hF) (m L h F hF)
    --> a✝¹ : RK θ H K✝;  a✝ : RK θ H L✝;  k : ∀ (L : ι → ι → Cfg V → ℝ), P L → P (K✝ * L)
    --> m : ∀ (L : ι → ι → Cfg V → ℝ), P L → P (L✝ * L)  ⊢ ∀ (L : ι → ι → Cfg V → ℝ), P L → P (K✝ * L✝ * L)
    | mul _ _ k m => intro L h; rw [mul_assoc]; /-> L : ι → ι → Cfg V → ℝ;  h : P L  ⊢ P (K✝ * (L✝ * L)) -/ exact k _ (m L h)
  simpa using key 1 (fun F hF => by simpa [sum_mul_sum] using avg_rp h hf (sum_mem (t := univ) fun a _ => hF a)) 1 fun _ => one_mem _

theorem Mirror.rp (h : Mirror G t θ η H x) (ht : Ferro t) (F : ι → Obs V) (p : ι → Finset E) (hF : ∀ a, F a ∈ Dep H)
    (hp : ∀ a, ∀ e ∈ p a, Cross G θ η H e (x e) ∧ t e ≠ 0) :
    0 ≤ ∑ a, ∑ b, EE G t (rl θ (F a * mono x (p a)) * (F b * mono x (p b)) * ∏ e ∈ p a ∩ p b, ((t e + (t e)⁻¹) • bond G e - 1)) := by
  let r (e) : Obs V := fun σ => √(1 + t e * bond G e σ)
  have r1 (e) : rl θ (r e) = r (η e) := by simp only [r, ← h.bond, h.cp]; /-> ⊢ ((rl θ) fun σ => √(1 + t e * bond G e σ)) = fun σ => √(1 + t e * (rl θ) (bond G e) σ) -/ rfl
  have r2 (e) (k : Inn G H e) : RK θ H fun _ _ : ι => r e * r (η e) :=
    (RK.base 1 (fun _ => r e) zero_le_one fun _ σ τ e => by simp [r, bond, sp, e _ k.1, e _ k.2]).congr (by simp [r1, mul_comm])
  --> r2 : ∀ (e : E), Inn G H e → RK θ H fun x x_1 => r e * r (η e)
  have key (e) : RK θ H fun a b => (if e ∈ p a then sp (θ (x e)) else 1) * (if e ∈ p b then sp (x e) else 1) *
      (if e ∈ p a ∩ p b then (t e + (t e)⁻¹) • bond G e - 1 else 1) * (r e * r (η e)) := by
    by_cases k : Cross G θ η H e (x e)
    --> k : Cross G θ η H e (x e)
    · have e1 : bond G e = sp (x e) * sp (θ (x e)) := by rcases k.2.2 with k | k <;> simp [bond, k, mul_comm]
      have e2 : r e * r e = 1 + t e • bond G e := funext fun σ => Real.mul_self_sqrt (by
        --> σ : Cfg V  ⊢ 0 ≤ 1 + t e * bond G e σ
        rcases bond_cases G e σ with h | h <;> rw [h] <;> linarith [ht e])
      have d := sp_dep k.2.1
      --> d : sp (θ (x e)) ∈ Dep H
      refine ((RK.base 1 (fun a => if e ∈ p a then t e • sp (θ (x e)) else 1) zero_le_one fun a => ?_).add
        (.base (t e) (fun a => if e ∈ p a then (t e)⁻¹ • 1 else sp (θ (x e))) (ht e).1 fun a => ?_)).congr fun a b => ?_
      --> a : ι  ⊢ (if e ∈ p a then t e • sp (θ (x e)) else 1) ∈ Dep H
      iterate 2 split_ifs <;> simp [d, Subalgebra.smul_mem]
      --> a b : ι
      --> ⊢ … = ((fun a b => 1 • ((rl θ) (if e ∈ p a then t e • sp (θ (x e)) else 1) * if e ∈ p b then t e • sp (θ (x e)) else 1)) + fun a b => t e • ((rl θ) (if e ∈ p a then (t e)⁻¹ • 1 else sp (θ (x e))) * if e ∈ p b then (t e)⁻¹ • 1 else sp (θ (x e)))) a b
      rw [k.1, e2, e1]
      --> ⊢ (… * if e ∈ p a ∩ p b then (t e + (t e)⁻¹) • (sp (x e) * sp (θ (x e))) - 1 else 1) * (1 + t e • (sp (x e) * sp (θ (x e)))) = …
      ext σ
      --> σ : Cfg V  ⊢ (… * …) σ = … a b σ
      by_cases ha : e ∈ p a <;> by_cases hb : e ∈ p b <;> simp [ha, hb, h.inv _]
      --> ha : e ∈ p a;  hb : e ∈ p b
      --> ⊢ sp (θ (x e)) σ * sp (x e) σ * ((t e + (t e)⁻¹) * (sp (x e) σ * sp (θ (x e)) σ) - 1) * (1 + t e * (sp (x e) σ * sp (θ (x e)) σ)) = t e * (t e * (sp (x e) σ * sp (θ (x e)) σ)) + t e * ((t e)⁻¹ * (t e)⁻¹)
      all_goals
        have : t e ≠ 0 := (hp _ e ‹_›).2
        rcases sg_cases (σ (x e)) with a | a <;> rcases sg_cases (σ (θ (x e))) with b | b <;> simp only [sp, a, b] <;> field_simp <;> ring
    --> k : ¬Cross G θ η H e (x e)
    · have (a : ι) : e ∉ p a := fun m => k (hp a e m).1
      obtain m | m | m := h.side e
      --> m : Inn G H e
      · simpa [this] using r2 _ m
      --> m : Inn G H (η e)
      · simpa [this, h.inv' e, mul_comm] using r2 _ m
      --> m : Cross G θ η H e (x e)
      · exact (k m).elim
  have := ((RK.base 1 F zero_le_one hF).mul (prod_induction (s := univ) _ (RK θ H) (fun _ _ => .mul)
    ((RK.base 1 1 zero_le_one fun _ => one_mem _).congr (by simp)) fun e _ => key e)).pos h.inv h.fix
  --> this : 0 ≤ ∑ a, ∑ b, avg (((fun a b => 1 • ((rl θ) (F a) * F b)) * ∏ x_1, fun a b => (((if x_1 ∈ p a then sp (θ (x x_1)) else 1) * if x_1 ∈ p b then sp (x x_1) else 1) * if x_1 ∈ p a ∩ p b then (t x_1 + (t x_1)⁻¹) • bond G x_1 - 1 else 1) * (r x_1 * r (η x_1))) a b)
  have e2 : (∏ e, r e) * ∏ e, r (η e) = wt G t := by
    rw [h.inv'.bijective.prod_comp r, ← prod_mul_distrib]
    --> ⊢ ∏ x, r x * r x = wt G t
    exact prod_congr rfl fun e _ => funext fun σ => Real.mul_self_sqrt (by
        --> e : E;  x✝ : e ∈ univ;  σ : Cfg V  ⊢ 0 ≤ 1 + t e * bond G e σ
        rcases bond_cases G e σ with h | h <;> rw [h] <;> linarith [ht e])
  simp only [Pi.mul_apply, Finset.prod_apply, prod_mul_distrib, Fintype.prod_ite_mem, e2] at this
  --> this : 0 ≤ ∑ x_1, ∑ x_2, avg (1 • ((rl θ) (F x_1) * F x_2) * ((((∏ i ∈ p x_1, sp (θ (x i))) * ∏ i ∈ p x_2, sp (x i)) * ∏ i ∈ p x_1 ∩ p x_2, ((t i + (t i)⁻¹) • bond G i - 1)) * wt G t))
  simp only [EE_def, ← sum_div]
  --> ⊢ 0 ≤ (∑ i, ∑ i_1, (ZZ G t) ((rl θ) (F i * mono x (p i)) * (F i_1 * mono x (p i_1)) * ∏ e ∈ p i ∩ p i_1, ((t e + (t e)⁻¹) • bond G e - 1))) / (ZZ G t) 1
  refine div_nonneg (this.trans_eq ?_) (ZZ_pos G ht).le
  --> ⊢ ∑ x_1, ∑ x_2, avg (1 • ((rl θ) (F x_1) * F x_2) * ((((∏ i ∈ p x_1, sp (θ (x i))) * ∏ i ∈ p x_2, sp (x i)) * ∏ i ∈ p x_1 ∩ p x_2, ((t i + (t i)⁻¹) • bond G i - 1)) * wt G t)) = ∑ i, …
  simp only [ZZ_def, mono, map_mul, map_prod, rl_sp, one_smul]; congr! 3; /-> x✝¹ : ι;  a✝¹ : x✝¹ ∈ univ;  x✝ : ι;  a✝ : x✝ ∈ univ  ⊢ (rl θ) (F x✝¹) * F x✝ * ((((∏ i ∈ p x✝¹, sp (θ (x i))) * ∏ i ∈ p x✝, sp (x i)) * ∏ i ∈ p x✝¹ ∩ p x✝, ((t i + (t i)⁻¹) • bond G i - 1)) * wt G t) = (((rl θ) (F x✝¹) * ∏ i ∈ p x✝¹, sp (θ (x i))) * (F x✝ * ∏ i ∈ p x✝, sp (x i)) * ∏ i ∈ p x✝¹ ∩ p x✝, ((t i + (t i)⁻¹) • bond G i - 1)) * wt G t -/ ring

lemma Mirror.lin (h : Mirror G t θ η H x) (ht : Ferro t) {F} (hF : F ∈ Dep H) (c : E → ℝ)
    (hc : ∀ e, c e ≠ 0 → Cross G θ η H e (x e) ∧ t e ≠ 0) {K} (e : K = F + ∑ e, c e • sp (x e)) :
    0 ≤ EE G t (rl θ K * K) + ∑ e, res G t e * c e ^ 2 := by
  classical
  refine (h.rp ht (ι := Option {e // c e ≠ 0}) (·.elim F (c · • 1)) (·.elim ∅ ({·.1}))
    (by simp [Option.forall, hF, Subalgebra.smul_mem]) (by simpa [Option.forall] using hc)).trans_eq ?_
  --> ⊢ ∑ a, ∑ b, (EE G t) ((rl θ) ((a.elim F fun x => c ↑x • 1) * mono x (a.elim ∅ fun x => {↑x})) * ((b.elim F fun x => c ↑x • 1) * mono x (b.elim ∅ fun x => {↑x})) * ∏ e ∈ (a.elim ∅ fun x => {↑x}) ∩ b.elim ∅ fun x => {↑x}, ((t e + (t e)⁻¹) • bond G e - 1)) = …
  have (M : Type) [AddCommMonoid M] (z : M) (f : E → M) (k : ∀ e, c e = 0 → f e = 0) :
      z + ∑ e, f e = ∑ a : Option {e // c e ≠ 0}, a.elim z (f ·) := by
    simp only [Fintype.sum_option, Option.elim]
    --> ⊢ z + ∑ e, f e = z + ∑ x, f ↑x
    rw [← sum_subtype {e | c e ≠ 0} (by simp) f, sum_filter_of_ne fun e _ => mt (k e)]
  rw [e, this _ F _ (by simp +contextual), ← zero_add (∑ e, res G t e * _), this ℝ 0 _ (by simp +contextual)]
  --> ⊢ … = (EE G t) ((rl θ) (∑ a, a.elim F fun x_1 => c ↑x_1 • sp (x ↑x_1)) * ∑ a, a.elim F fun x_1 => c ↑x_1 • sp (x ↑x_1)) + ∑ a, a.elim 0 fun x => res G t ↑x * c ↑x ^ 2
  simp only [map_sum, sum_mul_sum, ← sum_add_distrib]
  --> ⊢ … = ∑ x_1, (∑ x_2, (EE G t) ((rl θ) (x_1.elim F fun x_3 => c ↑x_3 • sp (x ↑x_3)) * x_2.elim F fun x_3 => c ↑x_3 • sp (x ↑x_3)) + x_1.elim 0 fun x => res G t ↑x * c ↑x ^ 2)
  refine sum_congr rfl fun a _ => ?_
  --> a : Option { e // c e ≠ 0 };  x✝ : a ∈ univ
  --> ⊢ … = ∑ x_1, (EE G t) ((rl θ) (a.elim F fun x_2 => c ↑x_2 • sp (x ↑x_2)) * x_1.elim F fun x_2 => c ↑x_2 • sp (x ↑x_2)) + a.elim 0 fun x => res G t ↑x * c ↑x ^ 2
  rw [← sub_eq_iff_eq_add', ← sum_sub_distrib, Fintype.sum_eq_single a]
  --> ⊢ (EE G t) (… * ((a.elim F fun x => c ↑x • 1) * mono x (a.elim ∅ fun x => {↑x})) * ∏ e ∈ (a.elim ∅ fun x => {↑x}) ∩ a.elim ∅ fun x => {↑x}, ((t e + (t e)⁻¹) • bond G e - 1)) - (EE G t) ((rl θ) (a.elim F fun x_1 => c ↑x_1 • sp (x ↑x_1)) * a.elim F fun x_1 => c ↑x_1 • sp (x ↑x_1)) = …
  · obtain _ | ⟨e, he⟩ := a
    --> x✝ : none ∈ univ
    --> ⊢ (EE G t) ((rl θ) ((none.elim F fun x => c ↑x • 1) * mono x (none.elim ∅ fun x => {↑x})) * ((none.elim F fun x => c ↑x • 1) * mono x (none.elim ∅ fun x => {↑x})) * ∏ e ∈ (none.elim ∅ fun x => {↑x}) ∩ none.elim ∅ fun x => {↑x}, ((t e + (t e)⁻¹) • bond G e - 1)) - (EE G t) ((rl θ) (none.elim F fun x_1 => c ↑x_1 • sp (x ↑x_1)) * none.elim F fun x_1 => c ↑x_1 • sp (x ↑x_1)) = none.elim 0 fun x => res G t ↑x * c ↑x ^ 2
    · simp [mono]
    --> e : E;  he : c e ≠ 0;  x✝ : some ⟨e, he⟩ ∈ univ  ⊢ (long)
    have e1 : sp (θ (x e)) * sp (x e) = bond G e := by rcases (hc e he).1.2.2 with k | k <;> simp [bond, k, mul_comm]
    have e2 : bond G e * bond G e = 1 := by rw [bond, mul_mul_mul_comm]; /-> ⊢ sp (G e).1 * sp (G e).1 * (sp (G e).2 * sp (G e).2) = 1 -/ simp
    simp [mono, e1, mul_sub, e2, EE_one G ht, res]; /-> ⊢ (t e + (t e)⁻¹) * (c e * c e) - c e * (c e * (EE G t) (bond G e)) - c e * (c e * (EE G t) (bond G e)) = (t e + (t e)⁻¹ - 2 * (EE G t) (bond G e)) * c e ^ 2 -/ ring
  --> ⊢ ∀ (x_1 : Option { e // c e ≠ 0 }), x_1 ≠ a → (EE G t) (… * ((x_1.elim F fun x => c ↑x • 1) * mono x (x_1.elim ∅ fun x => {↑x})) * ∏ e ∈ (a.elim ∅ fun x => {↑x}) ∩ x_1.elim ∅ fun x => {↑x}, ((t e + (t e)⁻¹) • bond G e - 1)) - … = 0
  · obtain _ | a := a <;> rintro (_ | b) k <;> try simp [mono] at k ⊢
    --> a : { e // c e ≠ 0 };  x✝ : some a ∈ univ;  b : { e // c e ≠ 0 };  k : ¬b = a
    --> ⊢ c ↑b * (c ↑a * (EE G t) (sp (θ (x ↑a)) * sp (x ↑b) * ∏ e ∈ {↑a} ∩ {↑b}, ((t e + (t e)⁻¹) • bond G e - 1))) - c ↑b * (c ↑a * (EE G t) (sp (θ (x ↑a)) * sp (x ↑b))) = 0
    rw [singleton_inter_of_notMem (by simpa [Subtype.ext_iff, eq_comm] using k)]; /-> ⊢ c ↑b * (c ↑a * (EE G t) (sp (θ (x ↑a)) * sp (x ↑b) * ∏ e ∈ ∅, ((t e + (t e)⁻¹) • bond G e - 1))) - … = 0 -/ simp

lemma Mirror.step (h : Mirror G t θ η H x) (ht : Ferro t) {P l} (hl : Dom G t P l)
    (hP : ∀ e ∈ P, η e ∈ P ∧ t e ≠ 0 ∧ ¬(Inn G H e ∧ Inn G H (η e))) (j : E → ℝ) (hj : ∀ e ∉ P, j e = 0)
    (l1 : 1 ≤ l) (hr : ∀ e, 0 ≤ res G t e * j e ^ 2) {e₀} (he : η e₀ = e₀) :
    EE G t (flow G j ^ 2) + (l - 1) * (res G t e₀ * j e₀ ^ 2) ≤ l * ∑ e, res G t e * j e ^ 2 := by
  classical
  choose s s1 s2 using show ∀ e, ∃ s : ℝ, s ^ 2 = 1 ∧ rl θ (grd G e) = s • grd G (η e) from fun e =>
    (h.ed e).elim (fun k => ⟨1, by simp [grd, k]⟩) fun k => ⟨-1, by simp [grd, k]⟩
  --> s : E → ℝ;  s1 : ∀ (e : E), s e ^ 2 = 1;  s2 : ∀ (e : E), (rl θ) (grd G e) = s e • grd G (η e)
  have key (j : E → ℝ) (hj : ∀ e ∉ P, j e = 0) (k : ∀ e, j e = 0 ∨ j (η e) = 0) :
      EE G t ((flow G j + rl θ (flow G j)) ^ 2) ≤ l * (2 * ∑ e, res G t e * j e ^ 2) := by
    convert hl (fun e => j e + j (η e) * s (η e)) fun e he => by
      --> e : E;  he : e ∉ P  ⊢ j e + j (η e) * s (η e) = 0
      simp [hj e he, hj (η e) fun m => he (h.inv' e ▸ (hP _ m).1)] using 2
    --> ⊢ (flow G j + (rl θ) (flow G j)) ^ 2 = (flow G fun e => j e + j (η e) * s (η e)) ^ 2
    · simp only [flow, add_smul, sum_add_distrib, map_sum]
      --> ⊢ (∑ e, j e • grd G e + ∑ x, (rl θ) (j x • grd G x)) ^ 2 = (∑ x, j x • grd G x + ∑ x, (j (η x) * s (η x)) • grd G x) ^ 2
      congr 2
      --> ⊢ ∑ x, (rl θ) (j x • grd G x) = ∑ x, (j (η x) * s (η x)) • grd G x
      exact Fintype.sum_bijective η h.inv'.bijective _ _ (by simp [s2, h.inv' _, mul_smul])
    --> ⊢ 2 * ∑ e, res G t e * j e ^ 2 = ∑ e, res G t e * (j e + j (η e) * s (η e)) ^ 2
    · rw [two_mul]; nth_rw 2 [← h.inv'.bijective.sum_comp]
      --> ⊢ ∑ e, res G t e * j e ^ 2 + ∑ i, res G t (η i) * j (η i) ^ 2 = ∑ e, res G t e * (j e + j (η e) * s (η e)) ^ 2
      rw [← sum_add_distrib]
      --> ⊢ ∑ x, (res G t x * j x ^ 2 + res G t (η x) * j (η x) ^ 2) = ∑ e, res G t e * (j e + j (η e) * s (η e)) ^ 2
      refine sum_congr rfl fun e _ => ?_
      --> e : E;  x✝ : e ∈ univ
      --> ⊢ res G t e * j e ^ 2 + res G t (η e) * j (η e) ^ 2 = res G t e * (j e + j (η e) * s (η e)) ^ 2
      rcases k e with k | k <;> simp [k, mul_pow, s1, res, h.cp, ← h.bond, h.EE]
  let a (e) := if Inn G H e then j e else 0
  let b (e) := if Inn G H (η e) then j e else 0
  have ka := key a (by grind) (by grind)
  --> ka : (EE G t) ((flow G a + (rl θ) (flow G a)) ^ 2) ≤ l * (2 * ∑ e, res G t e * a e ^ 2)
  have kb := key b (by grind) fun e => by simp only [b, h.inv' e]; have := hP e; have := hj e; /-> e : E;  this✝ : e ∈ P → η e ∈ P ∧ t e ≠ 0 ∧ ¬(Inn G H e ∧ Inn G H (η e));  this : e ∉ P → j e = 0  ⊢ (if Inn G H (η e) then j e else 0) = 0 ∨ (if Inn G H e then j (η e) else 0) = 0 -/ split_ifs <;> tauto
  --> kb : (EE G t) ((flow G b + (rl θ) (flow G b)) ^ 2) ≤ l * (2 * ∑ e, res G t e * b e ^ 2)
  choose c c1 c2 c3 using show ∀ e, ∃ c : ℝ, (c ≠ 0 → Cross G θ η H e (x e) ∧ t e ≠ 0) ∧ j e ^ 2 = a e ^ 2 + b e ^ 2 + c ^ 2 ∧
      j e • grd G e = a e • grd G e + b e • grd G e + (c • sp (x e) - c • sp (θ (x e))) from fun e => by
    --> e : E
    --> ⊢ ∃ c, (c ≠ 0 → Cross G θ η H e (x e) ∧ t e ≠ 0) ∧ j e ^ 2 = a e ^ 2 + b e ^ 2 + c ^ 2 ∧ j e • grd G e = a e • grd G e + b e • grd G e + (c • sp (x e) - c • sp (θ (x e)))
    by_cases m : e ∈ P
    swap; /-> m : e ∉ P -/ exact ⟨0, by simp [a, b, hj e m]⟩
    --> m : e ∈ P
    by_cases k1 : Inn G H e <;> by_cases k2 : Inn G H (η e) <;> simp only [a, b, k1, k2, if_true, if_false]
    --> k1 : Inn G H e;  k2 : Inn G H (η e)
    --> ⊢ ∃ c, … ∧ j e ^ 2 = j e ^ 2 + j e ^ 2 + c ^ 2 ∧ j e • grd G e = j e • grd G e + j e • grd G e + (c • sp (x e) - c • sp (θ (x e)))
    · exact ((hP e m).2.2 ⟨k1, k2⟩).elim
    --> k1 : Inn G H e;  k2 : ¬Inn G H (η e)
    --> ⊢ ∃ c, … ∧ j e ^ 2 = j e ^ 2 + 0 ^ 2 + c ^ 2 ∧ j e • grd G e = j e • grd G e + 0 • grd G e + (c • sp (x e) - c • sp (θ (x e)))
    iterate 2 exact ⟨0, by simp⟩
    --> k1 : ¬Inn G H e;  k2 : ¬Inn G H (η e)
    --> ⊢ ∃ c, … ∧ j e ^ 2 = 0 ^ 2 + 0 ^ 2 + c ^ 2 ∧ j e • grd G e = 0 • grd G e + 0 • grd G e + (c • sp (x e) - c • sp (θ (x e)))
    have k := ((h.side e).resolve_left k1).resolve_left k2
    --> k : Cross G θ η H e (x e)
    rcases k.2.2 with g | g
    --> g : G e = (x e, θ (x e))
    · exact ⟨-j e, by simp [k, (hP e m).2.1, grd, g]; /-> ⊢ j e • (sp (θ (x e)) - sp (x e)) = -(j e • sp (x e)) + j e • sp (θ (x e)) -/ module⟩
    --> g : G e = (θ (x e), x e)
    · exact ⟨j e, by simp [k, (hP e m).2.1, grd, g]; /-> ⊢ j e • (sp (x e) - sp (θ (x e))) = j e • sp (x e) - j e • sp (θ (x e)) -/ module⟩
  --> c : E → ℝ;  c1 : ∀ (e : E), c e ≠ 0 → Cross G θ η H e (x e) ∧ t e ≠ 0
  --> c2 : ∀ (e : E), j e ^ 2 = a e ^ 2 + b e ^ 2 + c e ^ 2
  --> c3 : ∀ (e : E), j e • grd G e = a e • grd G e + b e • grd G e + (c e • sp (x e) - c e • sp (θ (x e)))
  set C := ∑ e, c e • sp (x e) with hC
  have e1 : flow G j = flow G a + flow G b + (C - rl θ C) := by simp [flow, c3, sum_add_distrib, C]
  have d (c : ℝ) (F) (k : c ≠ 0 → F ∈ Dep H) : c • F ∈ Dep H := by
    by_cases m : c = 0
    --> m : c = 0
    · simp [m]
    --> m : ¬c = 0
    · exact Subalgebra.smul_mem _ (k m) _
  have d2 (e) (k : Inn G H e) : grd G e ∈ Dep H := sub_mem (sp_dep k.2) (sp_dep k.1)
  have k := h.lin ht (F := flow G a - rl θ (flow G b) - rl θ C) (by
    --> ⊢ flow G a - (rl θ) (flow G b) - (rl θ) C ∈ Dep H
    simp only [flow, C, map_sum, map_smul, s2]
    --> ⊢ ∑ e, a e • grd G e - ∑ x, b x • s x • grd G (η x) - ∑ x_1, c x_1 • (rl θ) (sp (x x_1)) ∈ Dep H
    refine sub_mem (sub_mem ?_ ?_) ?_ <;> refine sum_mem fun e _ => d _ _ fun k => ?_
    --> e : E;  x✝ : e ∈ univ;  k : a e ≠ 0  ⊢ grd G e ∈ Dep H
    exacts [d2 _ (ite_ne_right_iff.1 k).1, d _ _ fun _ => d2 _ (ite_ne_right_iff.1 k).1, sp_dep (c1 e k).1.2.1]) c c1 rfl
  --> k : 0 ≤ (EE G t) ((rl θ) (flow G a - (rl θ) (flow G b) - (rl θ) C + ∑ e, c e • sp (x e)) * (flow G a - (rl θ) (flow G b) - (rl θ) C + ∑ e, c e • sp (x e))) + ∑ e, res G t e * c e ^ 2
  rw [← hC] at k
  --> k : 0 ≤ (EE G t) ((rl θ) (… + C) * (… + C)) + ∑ e, res G t e * c e ^ 2
  generalize hK : flow G a - rl θ (flow G b) - rl θ C + C = K at k
  --> K : Cfg V → ℝ;  hK : flow G a - (rl θ) (flow G b) - (rl θ) C + C = K
  --> k : 0 ≤ (EE G t) ((rl θ) K * K) + ∑ e, res G t e * c e ^ 2
  have z (X) (k : X + rl θ X = 0) : EE G t X = 0 := by simpa [h.EE] using congrArg (EE G t) k
  have z := z ((flow G a + rl θ (flow G a)) ^ 2 + (flow G b + rl θ (flow G b)) ^ 2 - 2 • (flow G j ^ 2 + rl θ K * K)) (by
    --> ⊢ (flow G a + (rl θ) (flow G a)) ^ 2 + (flow G b + (rl θ) (flow G b)) ^ 2 - 2 • (flow G j ^ 2 + (rl θ) K * K) + (rl θ) ((flow G a + (rl θ) (flow G a)) ^ 2 + (flow G b + (rl θ) (flow G b)) ^ 2 - 2 • (flow G j ^ 2 + (rl θ) K * K)) = 0
    simp only [e1, ← hK, map_add, map_sub, map_mul, map_pow, map_nsmul, rl_inv h.inv]; /-> ⊢ … - 2 • ((flow G a + flow G b + (C - (rl θ) C)) ^ 2 + ((rl θ) (flow G a) - flow G b - C + (rl θ) C) * (flow G a - (rl θ) (flow G b) - (rl θ) C + C)) + (((rl θ) (flow G a) + flow G a) ^ 2 + ((rl θ) (flow G b) + flow G b) ^ 2 - 2 • (((rl θ) (flow G a) + (rl θ) (flow G b) + ((rl θ) C - C)) ^ 2 + (flow G a - (rl θ) (flow G b) - (rl θ) C + C) * ((rl θ) (flow G a) - flow G b - C + (rl θ) C))) = 0 -/ ring)
  --> z : (EE G t) ((flow G a + (rl θ) (flow G a)) ^ 2 + (flow G b + (rl θ) (flow G b)) ^ 2 - 2 • (flow G j ^ 2 + (rl θ) K * K)) = 0
  simp only [map_add, map_sub, two_smul] at z
  --> z : (EE G t) ((flow G a + (rl θ) (flow G a)) ^ 2) + (EE G t) ((flow G b + (rl θ) (flow G b)) ^ 2) - ((EE G t) (flow G j ^ 2) + (EE G t) ((rl θ) K * K) + ((EE G t) (flow G j ^ 2) + (EE G t) ((rl θ) K * K))) = 0
  have e2 : j e₀ ^ 2 = c e₀ ^ 2 := by
    have : Inn G H e₀ → j e₀ = 0 := fun k => hj _ fun m => (hP _ m).2.2 (by simp [he, k])
    rw [c2]; /-> ⊢ a e₀ ^ 2 + b e₀ ^ 2 + c e₀ ^ 2 = c e₀ ^ 2 -/ simpa [a, b, he]
  have := mul_le_mul_of_nonneg_left (single_le_sum (f := fun e => res G t e * c e ^ 2) (fun e _ => by
    --> e : E;  x✝ : e ∈ univ  ⊢ 0 ≤ res G t e * c e ^ 2
    rcases le_total 0 (res G t e) with k | k
    --> k : 0 ≤ res G t e
    · positivity
    --> k : res G t e ≤ 0
    · exact (hr e).trans (mul_le_mul_of_nonpos_left (by rw [c2]; simp; positivity) k)) (mem_univ e₀)) (sub_nonneg.2 l1)
  --> this : (l - 1) * (res G t e₀ * c e₀ ^ 2) ≤ (l - 1) * ∑ x, res G t x * c x ^ 2
  rw [e2]
  --> ⊢ (EE G t) (flow G j ^ 2) + (l - 1) * (res G t e₀ * c e₀ ^ 2) ≤ l * ∑ e, res G t e * j e ^ 2
  simp only [c2, mul_add, sum_add_distrib]
  --> ⊢ … ≤ l * ∑ x, res G t x * a x ^ 2 + l * ∑ x, res G t x * b x ^ 2 + l * ∑ x, res G t x * c x ^ 2
  linarith

lemma res_pos (ht : Ferro t) {e} (h : t e ≠ 0) : 0 < res G t e := by
  have := EE_le G ht (F := bond G e) (H := 1) fun σ => by rcases bond_cases G e σ with h | h <;> simp [h]
  --> this : (EE G t) (bond G e) ≤ (EE G t) 1
  rw [EE_one G ht] at this
  --> this : (EE G t) (bond G e) ≤ 1
  obtain ⟨a, b⟩ := ht e
  --> a : 0 ≤ t e;  b : t e < 1
  have := mul_inv_cancel₀ h
  --> this : t e * (t e)⁻¹ = 1
  have := (one_lt_inv₀ (a.lt_of_ne' h)).2 b
  --> this : 1 < (t e)⁻¹
  unfold res; /-> ⊢ 0 < t e + (t e)⁻¹ - 2 * (EE G t) (bond G e) -/ nlinarith

theorem dom_one (ht : Ferro t) {P : Set E} (h : ∀ e₀ ∈ P, ∃ θ η H x, Mirror G t θ η H x ∧ η e₀ = e₀ ∧
    ∀ e ∈ P, η e ∈ P ∧ t e ≠ 0 ∧ ¬(Inn G H e ∧ Inn G H (η e))) : Dom G t P 1 := by
  have hp (e) (he : e ∈ P) : 0 < res G t e := by obtain ⟨_, _, _, _, -, -, k⟩ := h e he; /-> w✝³ : V → V;  w✝² : E → E;  w✝¹ : Set V;  w✝ : E → V;  k : ∀ e ∈ P, w✝² e ∈ P ∧ t e ≠ 0 ∧ ¬(Inn G w✝¹ e ∧ Inn G w✝¹ (w✝² e)) -/ exact res_pos ht (k e he).2.1
  have hr {j : E → ℝ} (hj : ∀ e ∉ P, j e = 0) (e) : 0 ≤ res G t e * j e ^ 2 := by
    by_cases k : e ∈ P
    --> k : e ∈ P
    · have := hp e k; /-> this : 0 < res G t e -/ positivity
    --> k : e ∉ P
    · simp [hj e k]
  obtain ⟨c, c0, hc⟩ : ∃ c, 0 ≤ c ∧ Dom G t P (1 + c) := by
    refine ⟨∑ e, 4 / |res G t e|, by positivity, fun j hj => le_trans (EE_le G ht
      (H := ((∑ e, 4 / |res G t e|) * ∑ e, res G t e * j e ^ 2) • 1) fun σ => ?_) ?_⟩
    --> j : E → ℝ;  hj : ∀ e ∉ P, j e = 0;  σ : Cfg V
    --> ⊢ (flow G j ^ 2) σ ≤ (((∑ e, 4 / |res G t e|) * ∑ e, res G t e * j e ^ 2) • 1) σ
    · simp [flow]
      --> ⊢ (∑ x, j x * grd G x σ) ^ 2 ≤ (∑ e, 4 / |res G t e|) * ∑ e, res G t e * j e ^ 2
      refine sum_sq_le_sum_mul_sum_of_sq_le_mul _ (fun _ _ => by positivity) (fun e _ => hr hj e) fun e _ => ?_
      --> e : E;  x✝ : e ∈ univ  ⊢ (j e * grd G e σ) ^ 2 ≤ 4 / |res G t e| * (res G t e * j e ^ 2)
      by_cases k : e ∈ P
      --> k : e ∈ P
      · have := hp e k
        --> this : 0 < res G t e
        rw [abs_of_pos this]; field_simp; gcongr
        --> ⊢ grd G e σ ^ 2 ≤ 4
        rcases sg_cases (σ (G e).1) with a | a <;> rcases sg_cases (σ (G e).2) with b | b <;> norm_num [grd, sp, a, b]
      --> k : e ∉ P
      · simp [hj e k]
    --> j : E → ℝ;  hj : ∀ e ∉ P, j e = 0
    --> ⊢ (EE G t) (((∑ e, 4 / |res G t e|) * ∑ e, res G t e * j e ^ 2) • 1) ≤ (1 + ∑ e, 4 / |res G t e|) * ∑ e, res G t e * j e ^ 2
    · simpa [EE_one G ht, add_mul] using sum_nonneg fun e _ => hr hj e
  have n0 := Nat.cast_nonneg (α := ℝ) (Fintype.card E)
  --> n0 : 0 ≤ ↑(Fintype.card E)
  generalize hn : (Fintype.card E : ℝ) = n at n0
  --> n : ℝ;  hn : ↑(Fintype.card E) = n;  n0 : 0 ≤ n
  have key (k : ℕ) : Dom G t P (1 + c * (n / (n + 1)) ^ k) := by
    induction k with
    --> ⊢ Dom G t P (1 + c * (n / (n + 1)) ^ 0)
    | zero => simpa
    | succ k ih =>
    --> ih : Dom G t P (1 + c * (n / (n + 1)) ^ k)  ⊢ Dom G t P (1 + c * (n / (n + 1)) ^ (k + 1))
    intro j hj
    --> j : E → ℝ;  hj : ∀ e ∉ P, j e = 0
    --> ⊢ (EE G t) (flow G j ^ 2) ≤ (1 + c * (n / (n + 1)) ^ (k + 1)) * ∑ e, res G t e * j e ^ 2
    have d0 : 0 ≤ c * (n / (n + 1)) ^ k := by positivity
    rw [pow_succ _ k, ← mul_assoc]
    --> ⊢ (EE G t) (flow G j ^ 2) ≤ (1 + c * (n / (n + 1)) ^ k * (n / (n + 1))) * ∑ e, res G t e * j e ^ 2
    generalize c * _ = d at ih d0
    --> d : ℝ;  ih : Dom G t P (1 + d);  d0 : 0 ≤ d
    --> ⊢ (EE G t) (flow G j ^ 2) ≤ (1 + d * (n / (n + 1))) * ∑ e, res G t e * j e ^ 2
    have (e : E) : EE G t (flow G j ^ 2) + (1 + d - 1) * (res G t e * j e ^ 2) ≤ (1 + d) * ∑ e, res G t e * j e ^ 2 := by
      by_cases k : e ∈ P
      --> k : e ∈ P
      · obtain ⟨_, _, _, _, a, b, k⟩ := h e k
        --> w✝³ : V → V;  w✝² : E → E;  w✝¹ : Set V;  w✝ : E → V;  a : Mirror G t w✝³ w✝² w✝¹ w✝;  b : w✝² e = e
        --> k : ∀ e ∈ P, w✝² e ∈ P ∧ t e ≠ 0 ∧ ¬(Inn G w✝¹ e ∧ Inn G w✝¹ (w✝² e))
        exact a.step ht ih k j hj (by linarith) (hr hj) b
      --> k : e ∉ P
      · simpa [hj e k] using ih j hj
    have := sum_le_sum (s := univ) fun e _ => this e
    --> this : ∑ i, ((EE G t) (flow G j ^ 2) + (1 + d - 1) * (res G t i * j i ^ 2)) ≤ ∑ i, (1 + d) * ∑ e, res G t e * j e ^ 2
    simp [sum_add_distrib, ← mul_sum, hn] at this
    --> this : n * (EE G t) (flow G j ^ 2) + d * ∑ i, res G t i * j i ^ 2 ≤ n * ((1 + d) * ∑ i, res G t i * j i ^ 2)
    have ih := ih j hj
    --> ih : (EE G t) (flow G j ^ 2) ≤ (1 + d) * ∑ e, res G t e * j e ^ 2
    generalize ∑ e, res G t e * j e ^ 2 = N at ih this
    --> N : ℝ;  ih : (EE G t) (flow G j ^ 2) ≤ (1 + d) * N
    --> this : n * (EE G t) (flow G j ^ 2) + d * N ≤ n * ((1 + d) * N)
    --> ⊢ (EE G t) (flow G j ^ 2) ≤ (1 + d * (n / (n + 1))) * N
    field_simp; /-> ⊢ (EE G t) (flow G j ^ 2) * (n + 1) ≤ (n + 1 + d * n) * N -/ linarith
  intro j hj
  --> j : E → ℝ;  hj : ∀ e ∉ P, j e = 0  ⊢ (EE G t) (flow G j ^ 2) ≤ 1 * ∑ e, res G t e * j e ^ 2
  simpa using ge_of_tendsto' ((((tendsto_pow_atTop_nhds_zero_of_lt_one (by positivity)
    ((div_lt_one (by positivity)).2 (lt_add_one n))).const_mul c).const_add 1).mul_const _) fun k => key k j hj

end
end Is

end

section -- S.Tor


/-! The torus with a ghost spin, and its limit states. -/
namespace Is
noncomputable section
open Finset hiding box
open Problem Function Filter Topology
set_option maxHeartbeats 300000
section
variable {X : Type} [TopologicalSpace X] [CompactSpace X] {ω : (X → ℝ) →ₗ[ℝ] ℝ} {φ : ℕ → (X → ℝ) →ₗ[ℝ] ℝ} {F H : X → ℝ}

structure Prb (ω : (X → ℝ) →ₗ[ℝ] ℝ) : Prop where
  one : ω 1 = 1
  pos : ∀ F, Continuous F → (∀ x, 0 ≤ F x) → 0 ≤ ω F

lemma Prb.le (h : Prb ω) (a : Continuous F) (b : Continuous H) (k : ∀ x, F x ≤ H x) : ω F ≤ ω H := by
  simpa using h.pos (H - F) (b.sub a) (by simpa)
lemma Prb.abs (h : Prb ω) (a : Continuous F) {c} (k : ∀ x, |F x| ≤ c) : |ω F| ≤ c := by
  have (F) (a : Continuous F) (k : ∀ x, |F x| ≤ c) : ω F ≤ c := by
    simpa [h.one] using h.le (H := c • 1) a (by fun_prop) fun x => by simpa using le_of_abs_le (k x)
  exact abs_le'.2 ⟨this F a k, by simpa using this (-F) a.neg (by simpa)⟩

abbrev UF : Filter ℕ := Ultrafilter.of (atTop : Filter ℕ)
lemma UF_le : UF ≤ atTop := Ultrafilter.of_le _
lemma ex_lim : ∃ f : (ℕ → ℝ) →ₗ[ℝ] ℝ, ∀ u a, Tendsto u UF (𝓝 a) → f u = a := by
  obtain ⟨f, h, k⟩ := Submodule.exists_le_ker_of_notMem (K := ℝ) (v := (1 : ℕ → ℝ)) (p :=
    ⟨⟨⟨{u | Tendsto u UF (𝓝 0)}, fun h k => (h.add k).trans (by simp)⟩, tendsto_const_nhds (x := (0 : ℝ))⟩, fun c _ h => (h.const_mul c).trans (by simp)⟩)
    fun h => one_ne_zero (tendsto_nhds_unique tendsto_const_nhds h)
  --> f : (ℕ → ℝ) →ₗ[ℝ] ℝ;  h : f 1 ≠ 0
  --> k : { carrier := {u | Tendsto u UF (𝓝 0)}, add_mem' := ⋯, zero_mem' := ⋯, smul_mem' := ⋯ } ≤ f.ker
  refine ⟨(f 1)⁻¹ • f, fun u a m => ?_⟩
  --> u : ℕ → ℝ;  a : ℝ;  m : Tendsto u UF (𝓝 a)  ⊢ ((f 1)⁻¹ • f) u = a
  have : f (u - a • 1) = 0 := k ((m.sub_const (a * 1)).trans (by simp))
  simp [sub_eq_zero] at this; simp [this]; /-> this : f u = a * f 1  ⊢ (f 1)⁻¹ * (a * f 1) = a -/ field_simp

def Lim (φ : ℕ → (X → ℝ) →ₗ[ℝ] ℝ) : (X → ℝ) →ₗ[ℝ] ℝ := ex_lim.choose ∘ₗ LinearMap.pi φ
lemma Lim_eq {a} (h : Tendsto (φ · F) UF (𝓝 a)) : Lim φ F = a := ex_lim.choose_spec _ _ h
lemma Lim_to (h : ∀ n, Prb (φ n)) (k : Continuous F) : Tendsto (φ · F) UF (𝓝 (Lim φ F)) := by
  obtain ⟨c, hc⟩ := (isCompact_range k.abs).bddAbove
  --> c : ℝ;  hc : c ∈ upperBounds (Set.range fun x => |F x|)
  obtain ⟨a, -, ha⟩ := isCompact_Icc.ultrafilter_le_nhds' ((Ultrafilter.of atTop).map (φ · F))
    (univ_mem' (f := UF) fun n => abs_le.1 ((h n).abs k fun x => hc ⟨x, rfl⟩))
  --> a : ℝ;  ha : ↑(Ultrafilter.map (fun x => (φ x) F) (Ultrafilter.of atTop)) ≤ 𝓝 a
  rwa [Lim_eq ha]
lemma Prb.lim (h : ∀ n, Prb (φ n)) : Prb (Lim φ) :=
  ⟨Lim_eq (by simp [(h _).one]), fun F a b => ge_of_tendsto' (Lim_to h a) fun n => (h n).pos F a b⟩

@[fun_prop] lemma cont_prod {ι : Type} {s : Finset ι} {f : ι → X → ℝ} (h : ∀ i, Continuous (f i)) : Continuous (∏ i ∈ s, f i) := by
  rw [prod_fn]; /-> ⊢ Continuous[inst✝¹, _] fun a => ∏ c ∈ s, f c a -/ fun_prop
@[fun_prop] lemma cont_sum {ι : Type} {s : Finset ι} {f : ι → X → ℝ} (h : ∀ i, Continuous (f i)) : Continuous (∑ i ∈ s, f i) := by
  rw [sum_fn]; /-> ⊢ Continuous[inst✝¹, _] fun a => ∑ c ∈ s, f c a -/ fun_prop
@[fun_prop] lemma cont_sp {V : Type} (x : V) : Continuous fun σ => sp x σ :=
  Int.cast_continuous.comp (Units.continuous_val.comp (continuous_apply x))
end

@[simp] lemma abs_sp {V : Type} (x : V) (σ) : |sp x σ| = 1 := by rcases sg_cases (σ x) with h | h <;> simp [sp, h]

def rf {R : Type} [Sub R] (i : Fin 3) (c : R) (x : Fin 3 → R) (j : Fin 3) : R := if j = i then c - x j else x j
@[simp] lemma rf_rf {R : Type} [AddCommGroup R] (i) (c : R) (x) : rf i c (rf i c x) = x := by ext; /-> ⊢ rf i c (rf i c x) x✝ = x x✝ -/ grind [rf]

def Kr (T : Fin 3 → ℝ) (i : Fin 3) (c : ℤ) (A B : Finset Site) : Obs Site := (∏ x ∈ A, sp (rf i c x)) * (∏ x ∈ B, sp x) *
  ∏ x ∈ B with c = 1 ∧ x i = 0 ∧ x ∈ A, ((T i + (T i)⁻¹) • (sp x * sp (x + uv i)) - 1)
def PosK (i : Fin 3) (S : Finset Site → Finset Site → ℝ) := ∀ (ι : Type) [Fintype ι] (v : ι → ℝ) (A : ι → Finset Site),
  (∀ a, ∀ x ∈ A a, 0 ≤ x i) → 0 ≤ ∑ a, ∑ b, v a * v b * S (A a) (A b)
def star0 (T : Fin 3 → ℝ) : Obs Site := sp 0 * ∏ i, (1 - T i • (sp 0 * sp (uv i))) * (1 - T i • (sp (-uv i) * sp 0))

structure St (T : Fin 3 → ℝ) (ω : Obs Site →ₗ[ℝ] ℝ) : Prop extends Prb ω where
  sym : ∀ i c F, ω (rl (rf i c) F) = ω F
  dlr : ∀ s : Finset Site, 0 ∉ s → ∀ F ∈ Dep ↑s, Continuous F → ω (star0 T * F) = 0
  rp : ∀ i c, c = 0 ∨ c = 1 → PosK i fun A B => ω (Kr T i c A B)

irreducible_def sz (n : ℕ) : ℕ := 2 * n + 2
instance (n) : NeZero (sz n) := ⟨by simp [sz]⟩
instance (n) : Fact (1 < sz n) := ⟨by simp [sz]⟩
abbrev TT (n : ℕ) := Tor (sz n)
abbrev TEd (n : ℕ) := TT n × Option (Fin 3)

variable (n : ℕ) (T : Fin 3 → ℝ) (h : ℝ)
def GG (e : TEd n) : Option (TT n) × Option (TT n) := (some e.1, e.2.map fun i => e.1 + pr _ (uv i))
def tt (e : TEd n) : ℝ := e.2.elim h T
def rfe (i : Fin 3) (c : ZMod (sz n)) (e : TEd n) : TEd n := (rf i (if e.2 = some i then c - 1 else c) e.1, e.2)
def TE : Obs Site →ₗ[ℝ] ℝ := EE (GG n) (tt n T h) ∘ₗ (rl fun x => some (pr _ x)).toLinearMap
lemma TE_def (F) : TE n T h F = EE (GG n) (tt n T h) (rl (fun x => some (pr _ x)) F) := rfl
def TW (w : ℝ) : Obs Site →ₗ[ℝ] ℝ := EE (GG n) (tt n T h) ∘ₗ LinearMap.mulLeft ℝ (1 + w • sp none) ∘ₗ (rl fun x => some (pr _ x)).toLinearMap
lemma TW_def (w F) : TW n T h w F = EE (GG n) (tt n T h) ((1 + w • sp none) * rl (fun x => some (pr _ x)) F) := rfl
lemma uv_apply (i j) : uv i j = if j = i then 1 else 0 := Pi.single_apply ..
lemma pr_rf (L i c x) : pr L (rf i c x) = rf i (c : ZMod L) (pr L x) := by ext; /-> ⊢ (pr L) (rf i c x) x✝ = rf i (↑c) ((pr L) x) x✝ -/ simp [rf, pr_apply]

lemma tor_symm (i c) : Symm (GG n) (tt n T h) (Option.map (rf i c)) (rfe n i c) := by
  refine ⟨by rintro (_ | _) <;> simp, fun e => Prod.ext (rf_rf ..) rfl, fun e => rfl, ?_⟩
  --> ⊢ ∀ (e : TEd n), GG n (rfe n i c e) = (Option.map (rf i c) (GG n e).1, Option.map (rf i c) (GG n e).2) ∨ GG n (rfe n i c e) = (Option.map (rf i c) (GG n e).2, Option.map (rf i c) (GG n e).1)
  rintro ⟨x, _ | j⟩
  --> x : TT n
  --> ⊢ GG n (rfe n i c (x, none)) = (Option.map (rf i c) (GG n (x, none)).1, Option.map (rf i c) (GG n (x, none)).2) ∨ GG n (rfe n i c (x, none)) = (Option.map (rf i c) (GG n (x, none)).2, Option.map (rf i c) (GG n (x, none)).1)
  · simp [GG, rfe]
  --> x : TT n;  j : Fin 3
  --> ⊢ GG n (rfe n i c (x, some j)) = (Option.map (rf i c) (GG n (x, some j)).1, Option.map (rf i c) (GG n (x, some j)).2) ∨ GG n (rfe n i c (x, some j)) = (Option.map (rf i c) (GG n (x, some j)).2, Option.map (rf i c) (GG n (x, some j)).1)
  by_cases k : j = i <;> [right; left] <;> simp [GG, rfe, k, funext_iff, rf, pr_apply, uv_apply] <;> grind

def aff {R : Type} [AddCommGroup R] (s : Fin 3 → Bool) (v x : Fin 3 → R) (j : Fin 3) : R := if s j then v j - x j else v j + x j
@[simp] lemma aff_tr {R : Type} [AddCommGroup R] (v x : Fin 3 → R) : aff (fun _ => false) v x = v + x := rfl
lemma aff_ind {R : Type} [AddCommGroup R] (P : ((Fin 3 → R) → Fin 3 → R) → Prop) (h : ∀ i c, P (rf i c))
    (k : ∀ f g, P f → P g → P (f ∘ g)) (s v) : P (aff s v) := by
  have (i : Fin 3) : P fun x j => if j = i then aff s v x j else x j := by
    cases e : s i
    --> e : s i = false
    · convert k _ _ (h i (v i)) (h i 0) using 3; simp only [aff, rf, comp]; /-> ⊢ (if x✝ = i then if s x✝ = true then v x✝ - x✝¹ x✝ else v x✝ + x✝¹ x✝ else x✝¹ x✝) = if x✝ = i then v i - if x✝ = i then 0 - x✝¹ x✝ else x✝¹ x✝ else if x✝ = i then 0 - x✝¹ x✝ else x✝¹ x✝ -/ grind
    --> e : s i = true
    · convert h i (v i) using 3; simp only [aff, rf]; /-> ⊢ (if x✝ = i then if s x✝ = true then v x✝ - x✝¹ x✝ else v x✝ + x✝¹ x✝ else x✝¹ x✝) = if x✝ = i then v i - x✝¹ x✝ else x✝¹ x✝ -/ grind
  convert k _ _ (this 0) (k _ _ (this 1) (this 2)) using 1; ext x j; /-> x : Fin 3 → R;  j : Fin 3  ⊢ aff s v x j = ((fun x j => if j = 0 then aff s v x j else x j) ∘ (fun x j => if j = 1 then aff s v x j else x j) ∘ fun x j => if j = 2 then aff s v x j else x j) x j -/ fin_cases j <;> simp [aff]

lemma tor_aff (s v) : ∀ F, EE (GG n) (tt n T h) (rl (Option.map (aff s v)) F) = EE (GG n) (tt n T h) F :=
  aff_ind (fun f => ∀ F, EE (GG n) (tt n T h) (rl (Option.map f) F) = EE (GG n) (tt n T h) F) (fun i c => (tor_symm n T h i c).EE)
    (fun f g a b F => by rw [← Option.map_comp_map, ← rl_rl, a, b]) s v

def half (z : ZMod (sz n)) (d : ℤ) (y : ZMod (sz n)) := ∃ k : ℤ, d ≤ k ∧ k ≤ n + 1 ∧ y = z + k
lemma zrep (z y : ZMod (sz n)) : ∃ k : ℤ, -n ≤ k ∧ k ≤ n + 1 ∧ y = z + k := by
  have := (y - z + n).val_lt.trans_eq (sz_def n)
  --> this : (y - z + ↑n).val < 2 * n + 2
  exact ⟨(y - z + n).val - n, by omega, by omega, by simp⟩
lemma sz_zero : (2 * n + 2 : ZMod (sz n)) = 0 := by simpa using congrArg (Nat.cast (R := ZMod (sz n))) (sz_def n).symm
lemma half_fix {z y} {d : ℤ} (hd : d = 0 ∨ d = 1) : half n z d y → half n z d (2 * z + d - y) → 2 * z + d - y = y ∧ d = 0 := by
  rintro ⟨a, _, _, rfl⟩ ⟨b, _, _, e⟩
  --> a : ℤ;  left✝³ : d ≤ a;  left✝² : a ≤ ↑n + 1;  b : ℤ;  left✝¹ : d ≤ b;  left✝ : b ≤ ↑n + 1
  --> e : 2 * z + ↑d - (z + ↑a) = z + ↑b  ⊢ 2 * z + ↑d - (z + ↑a) = z + ↑a ∧ d = 0
  obtain ⟨k, hk⟩ := (ZMod.intCast_zmod_eq_zero_iff_dvd (a + b - d) (sz n)).1 (by push_cast; /-> ⊢ ↑a + ↑b - ↑d = 0 -/ linear_combination -e)
  --> k : ℤ;  hk : a + b - d = ↑(sz n) * k
  simp [sz] at hk
  --> hk : a + b - d = (2 * ↑n + 2) * k
  have : a + b - d ≤ 0 ∨ 2 * n + 2 ≤ a + b - d := (le_or_gt k 0).imp (fun _ => by nlinarith) fun _ => by nlinarith
  exact ⟨by rw [e, show a = b by omega], by omega⟩

open Classical in
lemma tor_mirror (i z) {d : ℤ} (hd : d = 0 ∨ d = 1) : Mirror (GG n) (tt n T h) (Option.map (rf i (2 * z + d))) (rfe n i (2 * z + d))
    {x | ∀ y ∈ x, half n z d (y i)} fun e => some (if half n z d (e.1 i) then rf i (2 * z + d) e.1 else e.1) := by
  refine ⟨tor_symm .., ?_, ?_⟩
  --> ⊢ ∀ x ∈ {x | ∀ y ∈ x, half n z d (y i)}, Option.map (rf i (2 * z + ↑d)) x ∈ {x | ∀ y ∈ x, half n z d (y i)} → Option.map (rf i (2 * z + ↑d)) x = x
  · rintro (_ | x) <;> simp [rf]
    --> x : TT n  ⊢ half n z d (x i) → half n z d (2 * z + ↑d - x i) → rf i (2 * z + ↑d) x = x
    exact fun a b => by simpa [funext_iff, rf] using (half_fix n hd a b).1
  --> ⊢ ∀ (e : TEd n), Inn (GG n) {x | ∀ y ∈ x, half n z d (y i)} e ∨ Inn (GG n) {x | ∀ y ∈ x, half n z d (y i)} (rfe n i (2 * z + ↑d) e) ∨ Cross (GG n) (Option.map (rf i (2 * z + ↑d))) (rfe n i (2 * z + ↑d)) {x | ∀ y ∈ x, half n z d (y i)} e (some …)
  rintro ⟨x, j⟩
  --> x : TT n;  j : Option (Fin 3)
  --> ⊢ Inn (GG n) {x | ∀ y ∈ x, half n z d (y i)} (x, j) ∨ Inn (GG n) {x | ∀ y ∈ x, half n z d (y i)} (rfe n i (2 * z + ↑d) (x, j)) ∨ Cross (GG n) (Option.map (rf i (2 * z + ↑d))) (rfe n i (2 * z + ↑d)) {x | ∀ y ∈ x, half n z d (y i)} (x, j) (some (if half n z d ((x, j).1 i) then rf i (2 * z + ↑d) (x, j).1 else (x, j).1))
  obtain ⟨k, _, _, e⟩ := zrep n z (x i)
  --> k : ℤ;  left✝¹ : -↑n ≤ k;  left✝ : k ≤ ↑n + 1;  e : x i = z + ↑k
  have s := sz_zero n
  --> s : 2 * ↑n + 2 = 0
  have h1 : half n z d (x i) ∨ half n z d (2 * z + d - x i) :=
    (le_or_gt d k).imp (⟨k, ·, ‹_›, e⟩) fun _ => ⟨d - k, by omega, by omega, by push_cast; /-> x✝ : k < d  ⊢ 2 * z + ↑d - x i = z + (↑d - ↑k) -/ linear_combination -e⟩
  obtain _ | j := j
  --> ⊢ Inn (GG n) {x | ∀ y ∈ x, half n z d (y i)} (x, none) ∨ Inn (GG n) {x | ∀ y ∈ x, half n z d (y i)} (rfe n i (2 * z + ↑d) (x, none)) ∨ Cross (GG n) (Option.map (rf i (2 * z + ↑d))) (rfe n i (2 * z + ↑d)) {x | ∀ y ∈ x, half n z d (y i)} (x, none) (some (if half n z d ((x, none).1 i) then rf i (2 * z + ↑d) (x, none).1 else (x, none).1))
  · simp [Inn, GG, rfe, rf]; /-> ⊢ half n z d (x i) ∨ half n z d (2 * z + ↑d - x i) ∨ Cross (GG n) (Option.map (rf i (2 * z + ↑d))) (rfe n i (2 * z + ↑d)) {x | ∀ (y : TT n), x = some y → half n z d (y i)} (x, none) (some (if half n z d (x i) then rf i (2 * z + ↑d) x else x)) -/ tauto
  --> j : Fin 3
  --> ⊢ Inn (GG n) {x | ∀ y ∈ x, half n z d (y i)} (x, some j) ∨ Inn (GG n) {x | ∀ y ∈ x, half n z d (y i)} (rfe n i (2 * z + ↑d) (x, some j)) ∨ Cross (GG n) (Option.map (rf i (2 * z + ↑d))) (rfe n i (2 * z + ↑d)) {x | ∀ y ∈ x, half n z d (y i)} (x, some j) (some (if half n z d ((x, some j).1 i) then rf i (2 * z + ↑d) (x, some j).1 else (x, some j).1))
  obtain m | rfl := ne_or_eq j i
  --> m : j ≠ i
  · simp [Inn, GG, rfe, rf, pr_apply, uv_apply, m, m.symm]; /-> ⊢ half n z d (x i) ∨ half n z d (2 * z + ↑d - x i) ∨ Cross (GG n) (Option.map (rf i (2 * z + ↑d))) (rfe n i (2 * z + ↑d)) {x | ∀ (y : TT n), x = some y → half n z d (y i)} (x, some j) (some (if half n z d (x i) then rf i (2 * z + ↑d) x else x)) -/ tauto
  --> e : x j = z + ↑k;  h1 : half n z d (x j) ∨ half n z d (2 * z + ↑d - x j)
  --> ⊢ Inn (GG n) {x | ∀ y ∈ x, half n z d (y j)} (x, some j) ∨ Inn (GG n) {x | ∀ y ∈ x, half n z d (y j)} (rfe n j (2 * z + ↑d) (x, some j)) ∨ Cross (GG n) (Option.map (rf j (2 * z + ↑d))) (rfe n j (2 * z + ↑d)) {x | ∀ y ∈ x, half n z d (y j)} (x, some j) (some (if half n z d ((x, some j).1 j) then rf j (2 * z + ↑d) (x, some j).1 else (x, some j).1))
  by_cases m : k = d - 1 ∧ d = 1 ∨ k = n + 1 ∧ d = 1
  --> m : k = d - 1 ∧ d = 1 ∨ k = ↑n + 1 ∧ d = 1
  · have : 2 * z + d = 2 * x j + 1 := by
      obtain ⟨rfl, rfl⟩ | ⟨rfl, rfl⟩ := m <;> simp [e]; /-> left✝¹ : -↑n ≤ ↑n + 1;  left✝ : ↑n + 1 ≤ ↑n + 1;  e : x j = z + ↑(↑n + 1);  hd : 1 = 0 ∨ 1 = 1;  h1 : half n z 1 (x j) ∨ half n z 1 (2 * z + ↑1 - x j)  ⊢ 2 * z = 2 * (z + (↑n + 1)) -/ linear_combination -s
    have e : x + pr _ (uv j) = rf j (2 * z + d) x := by ext; simp [rf, this, pr_apply, uv_apply]; split_ifs with k <;> simp [k]; /-> left✝¹ : -↑n ≤ k✝;  left✝ : k✝ ≤ ↑n + 1;  e : x j = z + ↑k✝;  m : k✝ = d - 1 ∧ d = 1 ∨ k✝ = ↑n + 1 ∧ d = 1;  k : x✝ = j  ⊢ x j + 1 = 2 * x j + 1 - x j -/ ring
    --> e : x + (pr (sz n)) (uv j) = rf j (2 * z + ↑d) x
    refine .inr (.inr ⟨by simp [rfe, this, funext_iff, rf]; ring, ?_⟩)
    split_ifs with k <;> simp [GG, e, k, rf]; /-> left✝¹ : -↑n ≤ k✝;  left✝ : k✝ ≤ ↑n + 1;  e✝ : x j = z + ↑k✝;  m : k✝ = d - 1 ∧ d = 1 ∨ k✝ = ↑n + 1 ∧ d = 1;  k : ¬half n z d ((x, some j).1 j)  ⊢ half n z d (2 * z + ↑d - x j) -/ tauto
  --> m : ¬(k = d - 1 ∧ d = 1 ∨ k = ↑n + 1 ∧ d = 1)
  simp [Inn, GG, rfe, rf, pr_apply, uv_apply, e]
  --> ⊢ half n z d (z + ↑k) ∧ half n z d (z + ↑k + 1) ∨ half n z d (2 * z + ↑d - 1 - (z + ↑k)) ∧ half n z d (2 * z + ↑d - 1 - (z + ↑k) + 1) ∨ Cross (GG n) (Option.map (rf j (2 * z + ↑d))) (rfe n j (2 * z + ↑d)) {x | ∀ (y : TT n), x = some y → half n z d (y j)} (x, some j) (some (if half n z d (z + ↑k) then rf j (2 * z + ↑d) x else x))
  obtain m | m | ⟨rfl, rfl⟩ : d ≤ k ∧ k ≤ n ∨ k < 0 ∨ k = n + 1 ∧ d = 0 := by omega
  · exact .inl ⟨⟨k, m.1, ‹_›, rfl⟩, k + 1, by omega, by omega, by simp; /-> ⊢ z + ↑k + 1 = z + (↑k + 1) -/ ring⟩
  · exact .inr (.inl ⟨⟨d - 1 - k, by omega, by omega, by simp; ring⟩, d - k, by omega, by omega, by simp; /-> ⊢ 2 * z + ↑d - 1 - (z + ↑k) + 1 = z + (↑d - ↑k) -/ ring⟩)
  --> ⊢ half n z 0 (z + ↑(↑n + 1)) ∧ half n z 0 (z + ↑(↑n + 1) + 1) ∨ half n z 0 (2 * z + ↑0 - 1 - (z + ↑(↑n + 1))) ∧ half n z 0 (2 * z + ↑0 - 1 - (z + ↑(↑n + 1)) + 1) ∨ Cross (GG n) (Option.map (rf j (2 * z + ↑0))) (rfe n j (2 * z + ↑0)) {x | ∀ (y : TT n), x = some y → half n z 0 (y j)} (x, some j) (some (if half n z 0 (z + ↑(↑n + 1)) then rf j (2 * z + ↑0) x else x))
  · exact .inr (.inl ⟨⟨n, by omega, by omega, by simp; linear_combination -s⟩, n + 1, by omega, by omega, by simp; /-> ⊢ 2 * z - 1 - (z + (↑n + 1)) + 1 = z + (↑n + 1) -/ linear_combination -s⟩)

variable {T h}
def Adm (T : Fin 3 → ℝ) := ∀ i, 0 < T i ∧ T i < 1
lemma Adm.ferro (hT : Adm T) (hh : 0 ≤ h ∧ h < 1) : Ferro (tt n T h) := by
  rintro ⟨_, _ | i⟩; /-> fst✝ : TT n  ⊢ 0 ≤ tt n T h (fst✝, none) ∧ tt n T h (fst✝, none) < 1 -/ exacts [hh, (hT i).imp_left le_of_lt]

lemma tor_dom (hT : Adm T) : Dom (GG n) (tt n T 0) {e | e.2 ≠ none} 1 := by
  refine dom_one (hT.ferro n (by simp)) ?_
  --> ⊢ ∀ e₀ ∈ {e | e.2 ≠ none}, ∃ θ η H x, Mirror (GG n) (tt n T 0) θ η H x ∧ η e₀ = e₀ ∧ ∀ e ∈ {e | e.2 ≠ none}, η e ∈ {e | e.2 ≠ none} ∧ tt n T 0 e ≠ 0 ∧ ¬(Inn (GG n) H e ∧ Inn (GG n) H (η e))
  rintro ⟨x, _ | i⟩ k
  --> x : TT n;  k : (x, none) ∈ {e | e.2 ≠ none}
  --> ⊢ ∃ θ η H x_1, Mirror (GG n) (tt n T 0) θ η H x_1 ∧ η (x, none) = (x, none) ∧ …
  · simp at k
  --> x : TT n;  i : Fin 3;  k : (x, some i) ∈ {e | e.2 ≠ none}
  --> ⊢ ∃ θ η H x_1, Mirror (GG n) (tt n T 0) θ η H x_1 ∧ η (x, some i) = (x, some i) ∧ …
  refine ⟨_, _, _, _, tor_mirror n T 0 i (x i) (.inr rfl), by simp [rfe, funext_iff, rf]; ring, ?_⟩
  --> ⊢ ∀ e ∈ {e | e.2 ≠ none}, rfe n i (2 * x i + ↑1) e ∈ {e | e.2 ≠ none} ∧ tt n T 0 e ≠ 0 ∧ ¬(Inn (GG n) {x_1 | ∀ y ∈ x_1, half n (x i) 1 (y i)} e ∧ Inn (GG n) {x_1 | ∀ y ∈ x_1, half n (x i) 1 (y i)} (rfe n i (2 * x i + ↑1) e))
  rintro ⟨y, _ | j⟩ k
  --> y : TT n;  k : (y, none) ∈ {e | e.2 ≠ none}
  --> ⊢ rfe n i (2 * x i + ↑1) (y, none) ∈ {e | e.2 ≠ none} ∧ tt n T 0 (y, none) ≠ 0 ∧ ¬(Inn (GG n) … (y, none) ∧ Inn (GG n) … (rfe n i (2 * x i + ↑1) (y, none)))
  · simp at k
  --> y : TT n;  j : Fin 3;  k : (y, some j) ∈ {e | e.2 ≠ none}
  --> ⊢ rfe n i (2 * x i + ↑1) (y, some j) ∈ {e | e.2 ≠ none} ∧ tt n T 0 (y, some j) ≠ 0 ∧ ¬(Inn (GG n) … (y, some j) ∧ Inn (GG n) … (rfe n i (2 * x i + ↑1) (y, some j)))
  refine ⟨k, (hT j).1.ne', fun ⟨a, b⟩ => one_ne_zero (half_fix n (.inr rfl) (a.1 _ rfl) ?_).2⟩
  --> x✝ : Inn (GG n) {x_1 | ∀ y ∈ x_1, half n (x i) 1 (y i)} (y, some j) ∧ Inn (GG n) {x_1 | ∀ y ∈ x_1, half n (x i) 1 (y i)} (rfe n i (2 * x i + ↑1) (y, some j))
  --> a : Inn (GG n) {x_1 | ∀ y ∈ x_1, half n (x i) 1 (y i)} (y, some j)
  --> b : Inn (GG n) {x_1 | ∀ y ∈ x_1, half n (x i) 1 (y i)} (rfe n i (2 * x i + ↑1) (y, some j))
  --> ⊢ half n (x i) 1 (2 * x i + ↑1 - (y, some j).1 i)
  rcases (tor_symm n T 0 i (2 * x i + (1 : ℤ))).ed (y, j) with e | e <;> rw [Inn, e] at b <;> simp [GG, rf] at b <;> simp [b]

lemma EE_prb {W : Type} (f : W → Option (TT n)) {t} (ht : Ferro t) : Prb (EE (GG n) t ∘ₗ (rl f).toLinearMap) :=
  ⟨by simp [EE_one _ ht], fun F _ k => by rw [LinearMap.comp_apply]; /-> ⊢ 0 ≤ (EE (GG n) t) ((rl f).toLinearMap F) -/ exact EE_nonneg _ ht fun _ => k _⟩
lemma TE_prb (hT : Adm T) (hh : 0 ≤ h ∧ h < 1) : Prb (TE n T h) := EE_prb _ _ (hT.ferro n hh)

variable {w : ℝ}
lemma gh_pos {V : Type} (hw : w = 0 ∨ w = 1) (x : V) (σ) : 0 ≤ (1 + w • sp x) σ := by
  rcases sg_cases (σ x) with h | h <;> rcases hw with k | k <;> simp [sp, h, k]
lemma TW_prb (hT : Adm T) (hh : 0 ≤ h ∧ h < 1) (hw : w = 0 ∨ w = 1) : Prb (TW n T h w) :=
  ⟨by simp [TW_def, EE_one _ (hT.ferro n hh)], fun F _ k => by
    --> ⊢ 0 ≤ (TW n T h w) F
    rw [TW_def]; /-> ⊢ 0 ≤ (EE (GG n) (tt n T h)) ((1 + w • sp none) * (rl fun x => some ((pr (sz n)) x)) F) -/ exact EE_nonneg _ (hT.ferro n hh) fun _ => mul_nonneg (gh_pos hw ..) (k _)⟩

lemma rl_dep {V W : Type} {f : V → W} {s s' F} (h : F ∈ Dep s) (k : Set.MapsTo f s s') : rl f F ∈ Dep s' :=
  fun _ _ e => h _ _ fun _ m => e _ (k m)
@[fun_prop] lemma cont_rl {V W : Type} (f : V → W) {F} (h : Continuous F) : Continuous (rl f F) := h.comp (by fun_prop)

lemma TE_dlr {F} (hF : F ∈ Dep {some 0}ᶜ) :
    EE (GG n) (tt n T h) ((1 - h • (sp (some 0) * sp none)) * (rl (fun x => some (pr (sz n) x)) (star0 T) * F)) = 0 := by
  have : (∏ e : TEd n, (if e.1 = 0 then 1 - tt n T h e • bond (GG n) e else 1) *
      (if (GG n e).2 = some 0 then 1 - tt n T h e • bond (GG n) e else 1)) * wt (GG n) (tt n T h) ∈ Dep {some 0}ᶜ := by
    rw [wt, ← prod_mul_distrib]
    --> ⊢ ∏ x, ((if x.1 = 0 then 1 - tt n T h x • bond (GG n) x else 1) * if (GG n x).2 = some 0 then 1 - tt n T h x • bond (GG n) x else 1) * (1 + tt n T h x • bond (GG n) x) ∈ Dep {some 0}ᶜ
    apply Subalgebra.prod_mem; rintro e -
    --> e : TEd n
    --> ⊢ ((if e.1 = 0 then 1 - tt n T h e • bond (GG n) e else 1) * if (GG n e).2 = some 0 then 1 - tt n T h e • bond (GG n) e else 1) * (1 + tt n T h e • bond (GG n) e) ∈ Dep {some 0}ᶜ
    have (t : ℝ) : (1 - t • bond (GG n) e) * (1 + t • bond (GG n) e) ∈ Dep {some 0}ᶜ := fun σ τ _ => by
      --> t : ℝ;  σ τ : Cfg (Option (TT n));  x✝ : ∀ x ∈ {some 0}ᶜ, σ x = τ x
      --> ⊢ ((1 - t • bond (GG n) e) * (1 + t • bond (GG n) e)) σ = ((1 - t • bond (GG n) e) * (1 + t • bond (GG n) e)) τ
      rcases bond_cases (GG n) e σ with a | a <;> rcases bond_cases (GG n) e τ with b | b <;> simp [a, b] <;> ring
    split_ifs with a b c
    --> a : e.1 = 0;  b : (GG n e).2 = some 0
    --> ⊢ (1 - tt n T h e • bond (GG n) e) * (1 - tt n T h e • bond (GG n) e) * (1 + tt n T h e • bond (GG n) e) ∈ Dep {some 0}ᶜ
    · obtain ⟨i, -, b⟩ := Option.map_eq_some_iff.1 b
      --> i : Fin 3;  b : e.1 + (pr (sz n)) (uv i) = 0
      simpa [a, pr_apply, uv] using congrFun b i
    --> a : e.1 = 0;  b : ¬(GG n e).2 = some 0
    --> ⊢ (1 - tt n T h e • bond (GG n) e) * 1 * (1 + tt n T h e • bond (GG n) e) ∈ Dep {some 0}ᶜ
    iterate 2 simp [this]
    --> a : ¬e.1 = 0;  c : ¬(GG n e).2 = some 0  ⊢ 1 * 1 * (1 + tt n T h e • bond (GG n) e) ∈ Dep {some 0}ᶜ
    rw [one_mul, one_mul]
    --> ⊢ 1 + tt n T h e • bond (GG n) e ∈ Dep {some 0}ᶜ
    exact add_mem (one_mem _) (Subalgebra.smul_mem _ (mul_mem (sp_dep (by simpa [GG])) (sp_dep c)) _)
  rw [EE_def, ZZ_def, div_eq_zero_iff]; left
  --> ⊢ avg ((1 - h • (sp (some 0) * sp none)) * … * wt (GG n) (tt n T h)) = 0
  refine Eq.trans (congrArg avg ?_) ((avg_indep (s := {some 0}) (sp_dep (x := some 0) rfl) (Subalgebra.mul_mem _ hF this)).trans (by rw [avg_sp, zero_mul]))
  --> ⊢ … * wt (GG n) (tt n T h) = sp (some 0) * (F * ((∏ e, (if e.1 = 0 then 1 - tt n T h e • bond (GG n) e else 1) * if (GG n e).2 = some 0 then 1 - tt n T h e • bond (GG n) e else 1) * wt (GG n) (tt n T h)))
  rw [prod_mul_distrib]
  --> ⊢ … = sp (some 0) * (F * (((∏ x, if x.1 = 0 then 1 - tt n T h x • bond (GG n) x else 1) * ∏ x, if (GG n x).2 = some 0 then 1 - tt n T h x • bond (GG n) x else 1) * wt (GG n) (tt n T h)))
  simp [Fintype.prod_prod_type_right, GG, bond, tt, star0, add_eq_zero_iff_eq_neg, prod_mul_distrib]
  ring

lemma ev_box (x : Site) : ∀ᶠ n in atTop, x ∈ box n := by
  simp only [mem_bx, eventually_all]
  --> ⊢ ∀ (i : Fin 3), ∀ᶠ (x_1 : ℕ) in atTop, -↑x_1 ≤ x i ∧ x i ≤ ↑x_1
  exact fun i => (eventually_ge_atTop (x i).natAbs).mono (by omega)
lemma ev_inj (s : Finset Site) : ∀ᶠ n in atTop, s ⊆ box n ∧ Set.InjOn (pr (sz n)) s :=
  (s.eventually_all.2 fun x _ => ev_box x).mono fun n h => ⟨h, (pr_inj (n := n) (by simp [sz])).mono h⟩

lemma TE_rp (hT : Adm T) (hh : 0 ≤ h ∧ h < 1) (hw : w = 0 ∨ w = 1) {ι : Type} [Fintype ι] (v : ι → ℝ) {A : ι → Finset Site} {i c} (hc : c = 0 ∨ c = 1)
    (h0 : ∀ a, ∀ x ∈ A a, 0 ≤ x i) (hb : ∀ a, A a ⊆ box n) : 0 ≤ ∑ a, ∑ b, v a * v b * TW n T h w (Kr T i c (A a) (A b)) := by
  classical
  obtain ⟨R, r1, r2, r3⟩ : ∃ R : Obs (Option (TT n)), R ∈ Dep {none} ∧ (∀ f, rl (Option.map f) R = R) ∧ R * R = 1 + w • sp none :=
    ⟨fun σ => √((1 + w • sp none) σ), fun σ τ e => by simp [sp, e], fun _ => rfl, funext fun σ => Real.mul_self_sqrt (gh_pos hw ..)⟩
  let f (x : Site) : TEd n := (pr _ x, some i)
  have hf : Set.InjOn f (box n) := fun x a y b e => pr_inj (by simp [sz]) a b (congrArg Prod.fst e)
  have h1 : half n 0 1 1 := ⟨1, by simp⟩
  have h2 : ¬half n 0 1 0 := fun k => one_ne_zero (half_fix n (.inr rfl) k (by simpa)).2
  refine ((tor_mirror n T h i 0 hc).rp (hT.ferro n hh) (fun a => v a • (R * ∏ x ∈ A a with ¬(c = 1 ∧ x i = 0), sp (some (pr _ x))))
    (fun a => {x ∈ A a | c = 1 ∧ x i = 0}.image f) (fun a => Subalgebra.smul_mem _ (mul_mem (dep_mono r1 (by simp)) (prod_mem fun x hx => sp_dep ?_)) _) fun a => ?_).trans_eq ?_
  --> a : ι;  x : Site;  hx : x ∈ {x ∈ A a | ¬(c = 1 ∧ x i = 0)}
  --> ⊢ some ((pr (sz n)) x) ∈ {x | ∀ y ∈ x, half n 0 c (y i)}
  · rw [mem_filter] at hx
    --> hx : x ∈ A a ∧ ¬(c = 1 ∧ x i = 0)
    have := h0 a x hx.1; have := mem_bx.1 (hb a hx.1) i
    --> this✝ : 0 ≤ x i;  this : -↑n ≤ x i ∧ x i ≤ ↑n
    rintro _ ⟨⟩; /-> ⊢ half n 0 c ((pr (sz n)) x i) -/ exact ⟨x i, by omega, by omega, by simp [pr_apply]⟩
  --> a : ι
  --> ⊢ ∀ e ∈ image f ({x ∈ A a | c = 1 ∧ x i = 0}), Cross (GG n) (Option.map (rf i (2 * 0 + ↑c))) (rfe n i (2 * 0 + ↑c)) {x | ∀ y ∈ x, half n 0 c (y i)} e (some (if half n 0 c (e.1 i) then rf i (2 * 0 + ↑c) e.1 else e.1)) ∧ tt n T h e ≠ 0
  · simp only [forall_mem_image, mem_filter]
    --> ⊢ ∀ ⦃x : Site⦄, x ∈ A a ∧ c = 1 ∧ x i = 0 → Cross (GG n) (Option.map (rf i (2 * 0 + ↑c))) (rfe n i (2 * 0 + ↑c)) {x | ∀ y ∈ x, half n 0 c (y i)} (f x) (some (if half n 0 c ((f x).1 i) then rf i (2 * 0 + ↑c) (f x).1 else (f x).1)) ∧ tt n T h (f x) ≠ 0
    rintro x ⟨-, rfl, k⟩
    --> x : Site;  k : x i = 0;  hc : 1 = 0 ∨ 1 = 1
    --> ⊢ Cross (GG n) (Option.map (rf i (2 * 0 + ↑1))) (rfe n i (2 * 0 + ↑1)) {x | ∀ y ∈ x, half n 0 1 (y i)} (f x) (some (if half n 0 1 ((f x).1 i) then rf i (2 * 0 + ↑1) (f x).1 else (f x).1)) ∧ tt n T h (f x) ≠ 0
    simp [Cross, f, rfe, GG, tt, (hT i).1.ne', pr_apply, k, h1, h2, rf]
    --> ⊢ rf i 0 ((pr (sz n)) x) = (pr (sz n)) x ∧ ((pr (sz n)) x + (pr (sz n)) (uv i) = rf i 1 ((pr (sz n)) x) ∨ (pr (sz n)) x = rf i 1 ((pr (sz n)) x) ∧ (pr (sz n)) (uv i) = 0)
    simp [funext_iff, rf, uv_apply, pr_apply, k]
    --> ⊢ ∀ (x_1 : Fin 3), (↑(x x_1) + if x_1 = i then 1 else 0) = if x_1 = i then 1 - ↑(x x_1) else ↑(x x_1)
    intro j; /-> j : Fin 3  ⊢ (↑(x j) + if j = i then 1 else 0) = if j = i then 1 - ↑(x j) else ↑(x j) -/ split_ifs with m <;> simp [m, k]
  congr! 2 with a _ b
  --> a : ι;  a✝¹ : a ∈ univ;  b : ι;  a✝ : b ∈ univ  ⊢ (long)
  have s (a : ι) : ↑{x ∈ A a | c = 1 ∧ x i = 0} ⊆ (box n : Set Site) := coe_subset.2 ((filter_subset _ _).trans (hb a))
  have (a : ι) : (∏ x ∈ A a with ¬(c = 1 ∧ x i = 0), sp (some (pr _ x))) * mono (fun e : TEd n => some (if half n 0 c (e.1 i)
      then rf i (2 * 0 + c : ZMod (sz n)) e.1 else e.1)) ({x ∈ A a | c = 1 ∧ x i = 0}.image f) = ∏ x ∈ A a, sp (some (pr _ x)) := by
    rw [mono, prod_image (hf.mono (s a)), ← prod_filter_not_mul_prod_filter (A a) fun x => c = 1 ∧ x i = 0]
    --> ⊢ … * ∏ x ∈ A a with c = 1 ∧ x i = 0, sp (some (if half n 0 c ((f x).1 i) then rf i (2 * 0 + ↑c) (f x).1 else (f x).1)) = (∏ x ∈ A a with ¬(c = 1 ∧ x i = 0), sp (some ((pr (sz n)) x))) * ∏ x ∈ A a with c = 1 ∧ x i = 0, sp (some ((pr (sz n)) x))
    congr! 2 with x hx
    --> x : Site;  hx : x ∈ {x ∈ A a | c = 1 ∧ x i = 0}
    --> ⊢ sp (some (if half n 0 c ((f x).1 i) then rf i (2 * 0 + ↑c) (f x).1 else (f x).1)) = sp (some ((pr (sz n)) x))
    simp [f, pr_apply, mem_filter.1 hx, h2]
  --> this : ∀ (a : ι), (∏ x ∈ A a with ¬(c = 1 ∧ x i = 0), sp (some ((pr (sz n)) x))) * mono (fun e => some (if half n 0 c (e.1 i) then rf i (2 * 0 + ↑c) e.1 else e.1)) (image f ({x ∈ A a | c = 1 ∧ x i = 0})) = ∏ x ∈ A a, sp (some ((pr (sz n)) x))
  --> ⊢ (long)
  simp only [smul_mul_assoc, mul_assoc R, this]
  --> ⊢ (EE (GG n) (tt n T h)) ((rl (Option.map (rf i (2 * 0 + ↑c)))) (v a • (R * ∏ x ∈ A a, sp (some ((pr (sz n)) x)))) * v b • (R * ∏ x ∈ A b, sp (some ((pr (sz n)) x))) * ∏ e ∈ image f ({x ∈ A a | c = 1 ∧ x i = 0}) ∩ image f ({x ∈ A b | c = 1 ∧ x i = 0}), ((tt n T h e + (tt n T h e)⁻¹) • bond (GG n) e - 1)) = …
  rw [← image_inter_of_injOn _ _ (hf.mono (Set.union_subset (s a) (s b))), prod_image (hf.mono (subset_trans (by simp) (s a))),
    show {x ∈ A a | c = 1 ∧ x i = 0} ∩ {x ∈ A b | c = 1 ∧ x i = 0} = {x ∈ A b | c = 1 ∧ x i = 0 ∧ x ∈ A a} by grind]
  --> ⊢ (EE (GG n) (tt n T h)) (… * ∏ x ∈ A b with c = 1 ∧ x i = 0 ∧ x ∈ A a, ((tt n T h (f x) + (tt n T h (f x))⁻¹) • bond (GG n) (f x) - 1)) = …
  simp [TW_def, ← r3, r2, Kr, pr_rf, f, tt, bond, GG, add_comm (pr _ (uv i))]; ring_nf; simp only [add_comm]

@[fun_prop] lemma cont_Kr (T i c A B) : Continuous (Kr T i c A B) := by unfold Kr; /-> ⊢ Continuous (((∏ x ∈ A, sp (rf i c x)) * ∏ x ∈ B, sp x) * ∏ x ∈ B with c = 1 ∧ x i = 0 ∧ x ∈ A, ((T i + (T i)⁻¹) • (sp x * sp (x + uv i)) - 1)) -/ fun_prop

theorem St.limw (hT : Adm T) (hw : w = 0 ∨ w = 1) {N : ℕ → ℕ} {h : ℕ → ℝ} (hN : Tendsto N atTop atTop) (hh : Ferro h) (h0 : Tendsto h atTop (𝓝 0)) :
    St T (Lim fun k => TW (N k) T (h k) w) := by
  have p (k : ℕ) := TW_prb (N k) hT (hh k) hw
  --> p : ∀ (k : ℕ), Prb (TW (N k) T (h k) w)
  have ev (s : Finset Site) := (hN.mono_left UF_le).eventually (ev_inj s)
  --> ev : ∀ (s : Finset Site), ∀ᶠ (x : ℕ) in UF, s ⊆ box (N x) ∧ Set.InjOn ⇑(pr (sz (N x))) ↑s
  refine ⟨.lim p, fun i c F => congrArg ex_lim.choose (funext fun k => ?_), fun s hs F hF cF => Lim_eq ?_, fun i c hc ι _ v A hA => ?_⟩
  --> i : Fin 3;  c : ℤ;  F : Cfg (Fin 3 → ℤ) → ℝ;  k : ℕ
  --> ⊢ (LinearMap.pi fun k => TW (N k) T (h k) w) ((rl (rf i c)) F) k = (LinearMap.pi fun k => TW (N k) T (h k) w) F k
  · simp only [LinearMap.pi_apply, TW_def]
    --> ⊢ (EE (GG (N k)) (tt (N k) T (h k))) ((1 + w • sp none) * (rl fun x => some ((pr (sz (N k))) x)) ((rl (rf i c)) F)) = (EE (GG (N k)) (tt (N k) T (h k))) ((1 + w • sp none) * (rl fun x => some ((pr (sz (N k))) x)) F)
    rw [← (tor_symm _ _ _ i c).EE (_ * rl _ F)]
    --> ⊢ … = (EE (GG (N k)) (tt (N k) T (h k))) ((rl (Option.map (rf i ↑c))) …)
    simp [rl_rl, comp_def, pr_rf]
  --> s : Finset Site;  hs : 0 ∉ s;  F : Cfg Site → ℝ;  hF : F ∈ Dep ↑s;  cF : Continuous F
  --> ⊢ Tendsto (fun x => (TW (N x) T (h x) w) (star0 T * F)) UF (𝓝 0)
  · refine Tendsto.congr' ?_ (((h0.mono_left UF_le).mul (Lim_to (X := Cfg (Option Site)) (φ := fun k => EE (GG (N k)) (tt (N k) T (h k)) ∘ₗ (rl (Option.map (pr (sz (N k))))).toLinearMap)
      (F := sp (some 0) * sp none * (rl some (star0 T) * ((1 + w • sp none) * rl some F))) (fun k => EE_prb _ _ (hT.ferro _ (hh k)))
      (.mul (by fun_prop) (.mul (cont_rl _ (by unfold star0; fun_prop)) (.mul (by fun_prop) (cont_rl _ cF)))))).trans (by simp))
    --> ⊢ (fun x => h x * (EE (GG (N x)) (tt (N x) T (h x)) ∘ₗ (rl (Option.map ⇑(pr (sz (N x))))).toLinearMap) (sp (some 0) * sp none * ((rl some) (star0 T) * ((1 + w • sp none) * (rl some) F)))) =ᶠ[UF] fun x => (TW (N x) T (h x) w) (star0 T * F)
    filter_upwards [ev (insert 0 s)] with k hk
    --> k : ℕ;  hk : insert 0 s ⊆ box (N k) ∧ Set.InjOn ⇑(pr (sz (N k))) ↑(insert 0 s)
    --> ⊢ h k * (EE (GG (N k)) (tt (N k) T (h k)) ∘ₗ (rl (Option.map ⇑(pr (sz (N k))))).toLinearMap) … = (TW (N k) T (h k) w) (star0 T * F)
    have := TE_dlr (N k) (T := T) (h := h k) <| mul_mem (add_mem (one_mem _) (Subalgebra.smul_mem _ (sp_dep (x := none) (by simp)) w)) <|
      rl_dep (f := fun x => some (pr _ x)) hF fun x hx e =>
      hs (hk.2 (mem_insert_of_mem hx) (mem_insert_self _ _) (by simpa using e) ▸ hx)
    --> this : (EE (GG (N k)) (tt (N k) T (h k))) ((1 - h k • (sp (some 0) * sp none)) * ((rl fun x => some ((pr (sz (N k))) x)) (star0 T) * ((1 + w • sp none) * (rl fun x => some ((pr (sz (N k))) x)) F))) = 0
    rw [TW_def, map_mul (rl _), mul_left_comm (1 + _)]
    --> ⊢ … = (EE (GG (N k)) (tt (N k) T (h k))) ((rl fun x => some ((pr (sz (N k))) x)) (star0 T) * ((1 + w • sp none) * (rl fun x => some ((pr (sz (N k))) x)) F))
    symm; /-> ⊢ … = h k * (EE (GG (N k)) (tt (N k) T (h k)) ∘ₗ (rl (Option.map ⇑(pr (sz (N k))))).toLinearMap) (sp (some 0) * sp none * ((rl some) (star0 T) * ((1 + w • sp none) * (rl some) F))) -/ simpa [sub_mul, sub_eq_zero, rl_rl, comp_def] using this
  --> i : Fin 3;  c : ℤ;  hc : c = 0 ∨ c = 1;  ι : Type;  x✝ : Fintype ι;  v : ι → ℝ;  A : ι → Finset Site
  --> hA : ∀ (a : ι), ∀ x ∈ A a, 0 ≤ x i
  --> ⊢ 0 ≤ ∑ a, ∑ b, v a * v b * (fun A B => (Lim fun k => TW (N k) T (h k) w) (Kr T i c A B)) (A a) (A b)
  · refine ge_of_tendsto (tendsto_finsetSum _ fun a _ => tendsto_finsetSum _ fun b _ => (Lim_to p (by fun_prop)).const_mul _) ?_
    --> ⊢ ∀ᶠ (c_1 : ℕ) in UF, 0 ≤ ∑ c_2, ∑ c_3, v c_2 * v c_3 * (TW (N c_1) T (h c_1) w) (Kr T i c (A c_2) (A c_3))
    filter_upwards [ev (univ.biUnion A)] with k hk
    --> k : ℕ;  hk : univ.biUnion A ⊆ box (N k) ∧ Set.InjOn ⇑(pr (sz (N k))) ↑(univ.biUnion A)
    --> ⊢ 0 ≤ ∑ c_1, ∑ c_2, v c_1 * v c_2 * (TW (N k) T (h k) w) (Kr T i c (A c_1) (A c_2))
    exact TE_rp _ hT (hh k) hw v hc hA (by simpa using hk.1)

theorem St.lim (hT : Adm T) {N : ℕ → ℕ} {h : ℕ → ℝ} (hN : Tendsto N atTop atTop) (hh : Ferro h) (h0 : Tendsto h atTop (𝓝 0)) :
    St T (Lim fun k => TE (N k) T (h k)) := by
  convert St.limw hT (.inl rfl) hN hh h0 using 3
  --> x✝ : ℕ  ⊢ TE (N x✝) T (h x✝) = TW (N x✝) T (h x✝) 0
  exact LinearMap.ext (by simp [TE_def, TW_def])

variable {ω : Obs Site →ₗ[ℝ] ℝ} (hω : St T ω)
include hω

lemma St.aff (s v) : ∀ F, ω (rl (aff s v) F) = ω F :=
  aff_ind (fun f => ∀ F, ω (rl f F) = ω F) hω.sym (fun f g a b F => by rw [← rl_rl, a, b]) s v

omit hω in
lemma convex_dec {u : ℕ → ℝ} {C} (h : ∀ n, 2 * u (n + 1) ≤ u n + u (n + 2)) (k : ∀ n, u (n + 1) ≤ C) : u 1 ≤ u 0 := by
  have (n : ℕ) : u 1 - u 0 ≤ u (n + 1) - u n ∧ n * (u 1 - u 0) ≤ u (n + 1) - u 1 := by
    induction n with
    --> ⊢ u 1 - u 0 ≤ u (0 + 1) - u 0 ∧ ↑0 * (u 1 - u 0) ≤ u (0 + 1) - u 1
    | zero => simp
    --> ih : u 1 - u 0 ≤ u (n + 1) - u n ∧ ↑n * (u 1 - u 0) ≤ u (n + 1) - u 1
    --> ⊢ u 1 - u 0 ≤ u (n + 1 + 1) - u (n + 1) ∧ ↑(n + 1) * (u 1 - u 0) ≤ u (n + 1 + 1) - u 1
    | succ n ih => push_cast; /-> ⊢ u 1 - u 0 ≤ u (n + 1 + 1) - u (n + 1) ∧ (↑n + 1) * (u 1 - u 0) ≤ u (n + 1 + 1) - u 1 -/ constructor <;> linarith [h n]
  by_contra! m
  --> m : u 0 < u 1  ⊢ False
  obtain ⟨n, hn⟩ := exists_lt_nsmul (sub_pos.2 m) (C - u 1)
  --> n : ℕ;  hn : C - u 1 < n • (u 1 - u 0)
  rw [nsmul_eq_mul] at hn
  --> hn : C - u 1 < ↑n * (u 1 - u 0)
  linarith [this n, k n]

def Sf (T) (ω : Obs Site →ₗ[ℝ] ℝ) (i) (k : ℕ) (A B) := if k = 0 then ω (Kr T i 1 A B) - ω (Kr T i 0 A B) else ω (Kr T i 0 A B)

theorem St.sf (i k) : PosK i (Sf T ω i k) := by
  unfold Sf; split_ifs
  swap; /-> h✝ : ¬k = 0  ⊢ PosK i fun A B => ω (Kr T i 0 A B) -/ exact hω.rp i 0 (.inl rfl)
  --> h✝ : k = 0  ⊢ PosK i fun A B => ω (Kr T i 1 A B) - ω (Kr T i 0 A B)
  intro ι _ v A hA
  --> ι : Type;  v : ι → ℝ;  A : ι → Finset Site;  hA : ∀ (a : ι), ∀ x ∈ A a, 0 ≤ x i
  --> ⊢ 0 ≤ ∑ a, ∑ b, v a * v b * (fun A B => ω (Kr T i 1 A B) - ω (Kr T i 0 A B)) (A a) (A b)
  let u (n : ℕ) := ∑ a, ∑ b, v a * v b * ω (Kr T i (1 - n) (A a) (A b))
  have e (c : ℤ) (hc : c ≤ 1) (p q : ℕ) (a b : ι) : ω (Kr T i c ((A a).image (· + Pi.single i (p : ℤ))) ((A b).image (· + Pi.single i (q : ℤ)))) =
      ω (Kr T i (c - p - q) (A a) (A b)) := by
    by_cases k : p = 0 ∧ q = 0
    --> h✝ : k✝ = 0;  k : p = 0 ∧ q = 0
    · simp [k]
    --> h✝ : k✝ = 0;  k : ¬(p = 0 ∧ q = 0)
    have := hA a; have := hA b
    --> this✝ : ∀ x ∈ A a, 0 ≤ x i;  this : ∀ x ∈ A b, 0 ≤ x i
    rw [← hω.aff (fun _ => false) (Pi.single i q) (Kr T i (c - p - q) _ _), Kr, Kr, filter_false_of_mem, filter_false_of_mem (by omega)]
    --> ⊢ ω (((∏ x ∈ image (fun x => x + Pi.single i ↑p) (A a), sp (rf i c x)) * ∏ x ∈ image (fun x => x + Pi.single i ↑q) (A b), sp x) * ∏ x ∈ ∅, ((T i + (T i)⁻¹) • (sp x * sp (x + uv i)) - 1)) = ω ((rl (Is.aff (fun x => false) (Pi.single i ↑q))) (((∏ x ∈ A a, sp (rf i (c - ↑p - ↑q) x)) * ∏ x ∈ A b, sp x) * ∏ x ∈ ∅, ((T i + (T i)⁻¹) • (sp x * sp (x + uv i)) - 1)))
    · simp [-image_add_right]
      --> ⊢ ω ((∏ x ∈ A a, sp (rf i c (x + Pi.single i ↑p))) * ∏ x ∈ A b, sp (x + Pi.single i ↑q)) = ω ((∏ x ∈ A a, sp (Pi.single i ↑q + rf i (c - ↑p - ↑q) x)) * ∏ x ∈ A b, sp (Pi.single i ↑q + x))
      congr! 4 <;> ext <;> simp [Is.aff, rf, Pi.single_apply] <;> grind
    --> ⊢ ∀ x ∈ image (fun x => x + Pi.single i ↑q) (A b), ¬(c = 1 ∧ x i = 0 ∧ x ∈ image (fun x => x + Pi.single i ↑p) (A a))
    · simp only [mem_image]
      --> ⊢ ∀ (x : Site), (∃ a ∈ A b, a + Pi.single i ↑q = x) → ¬(c = 1 ∧ x i = 0 ∧ ∃ a_2 ∈ A a, a_2 + Pi.single i ↑p = x)
      rintro _ ⟨x, hx, rfl⟩ ⟨-, e, y, hy, f⟩
      --> x : Site;  hx : x ∈ A b;  e : (x + Pi.single i ↑q) i = 0;  y : Site;  hy : y ∈ A a
      --> f : y + Pi.single i ↑p = x + Pi.single i ↑q  ⊢ False
      have f := congrFun f i
      --> f : (y + Pi.single i ↑p) i = (x + Pi.single i ↑q) i
      simp at e f; /-> e : x i + ↑q = 0;  f : y i + ↑p = x i + ↑q -/ grind
  have := convex_dec (u := u) (C := ∑ a, ∑ b, |v a * v b| * 1) (fun n => by
    --> n : ℕ  ⊢ 2 * u (n + 1) ≤ u n + u (n + 2)
    have := hω.rp i (1 - n % 2) (by omega) (Fin 2 × ι) (fun a => (-1) ^ a.1.1 * v a.2)
      (fun a => (A a.2).image (· + Pi.single i ↑(n / 2 + a.1.1))) fun a => forall_mem_image.2 fun x hx => by
        --> a : Fin 2 × ι;  x : Site;  hx : x ∈ A a.2  ⊢ 0 ≤ (x + Pi.single i ↑(n / 2 + ↑a.1)) i
        have := hA _ x hx; simp; /-> this : 0 ≤ x i  ⊢ 0 ≤ x i + (↑n / 2 + ↑↑a.1) -/ omega
    --> this : 0 ≤ ∑ a, ∑ b, (-1) ^ ↑a.1 * v a.2 * ((-1) ^ ↑b.1 * v b.2) * (fun A B => ω (Kr T i (1 - ↑n % 2) A B)) (image (fun x => x + Pi.single i ↑(n / 2 + ↑a.1)) (A a.2)) (image (fun x => x + Pi.single i ↑(n / 2 + ↑b.1)) (A b.2))
    simp only [e _ (show (1 - n % 2 : ℤ) ≤ 1 by omega), show ∀ p q : ℕ, (1 - n % 2 : ℤ) - ↑(n / 2 + p) - ↑(n / 2 + q) = 1 - ↑(n + (p + q)) by omega] at this
    --> this : 0 ≤ ∑ x, ∑ x_1, (-1) ^ ↑x.1 * v x.2 * ((-1) ^ ↑x_1.1 * v x_1.2) * ω (Kr T i (1 - ↑(n + (↑x.1 + ↑x_1.1))) (A x.2) (A x_1.2))
    simp [Fintype.sum_prod_type, sum_add_distrib, u] at this ⊢
    --> this : 0 ≤ ∑ x, ∑ x_1, v x * v x_1 * ω (Kr T i (1 - ↑n) (A x) (A x_1)) + -∑ x, ∑ x_1, v x * v x_1 * ω (Kr T i (-↑n) (A x) (A x_1)) + (∑ x, ∑ x_1, v x * v x_1 * ω (Kr T i (1 - (↑n + 2)) (A x) (A x_1)) + -∑ x, ∑ x_1, v x * v x_1 * ω (Kr T i (-↑n) (A x) (A x_1)))
    --> ⊢ 2 * ∑ x, ∑ x_1, v x * v x_1 * ω (Kr T i (-↑n) (A x) (A x_1)) ≤ ∑ a, ∑ b, v a * v b * ω (Kr T i (1 - ↑n) (A a) (A b)) + ∑ x, ∑ x_1, v x * v x_1 * ω (Kr T i (1 - (↑n + 2)) (A x) (A x_1))
    linarith) fun n => sum_le_sum fun a _ => sum_le_sum fun b _ => (le_abs_self _).trans (by
      --> n : ℕ;  a : ι;  x✝¹ : a ∈ univ;  b : ι;  x✝ : b ∈ univ
      --> ⊢ |v a * v b * ω (Kr T i (1 - ↑(n + 1)) (A a) (A b))| ≤ |v a * v b| * 1
      rw [abs_mul]; gcongr
      --> ⊢ |ω (Kr T i (1 - ↑(n + 1)) (A a) (A b))| ≤ 1
      refine hω.abs (by fun_prop) fun σ => ?_
      --> σ : Cfg Site  ⊢ |Kr T i (1 - ↑(n + 1)) (A a) (A b) σ| ≤ 1
      rw [Kr, filter_false_of_mem (by omega)]
      --> ⊢ |(((∏ x ∈ A a, sp (rf i (1 - ↑(n + 1)) x)) * ∏ x ∈ A b, sp x) * ∏ x ∈ ∅, ((T i + (T i)⁻¹) • (sp x * sp (x + uv i)) - 1)) σ| ≤ 1
      simp [abs_prod])
  --> this : u 1 ≤ u 0
  simpa [mul_sub, u] using this

end
end Is

end

section -- S.Eng



/-! The local part of the certificate. -/
namespace Is
noncomputable section
open Finset hiding box
open Problem Function Filter Topology
set_option maxHeartbeats 300000
open Numerics
attribute [local irreducible] SP SU HS
variable {T : Fin 3 → ℝ} {ω : Obs Site →ₗ[ℝ] ℝ}

lemma sum_flat {M : Type} [AddCommMonoid M] (a b : ℕ) (f : ℕ → ℕ → M) :
    ∑ x ∈ range a, ∑ y ∈ range b, f x y = ∑ q ∈ range (a * b), f (q / b) (q % b) := by
  simp only [sum_range, ← Fintype.sum_prod_type']
  --> ⊢ ∑ x, f ↑x.1 ↑x.2 = ∑ i, f (↑i / b) (↑i % b)
  exact (finProdFinEquiv.symm.sum_comp _).symm

lemma prod_radix {M : Type} [CommRing M] (n : ℕ) (r : ℕ → ℕ) (f : ℕ → ℕ → M) : ∏ k ∈ range n, ∑ d ∈ range (r k), f k d =
    ∑ u ∈ range (∏ l ∈ range n, r l), ∏ k ∈ range n, f k (u / (∏ l ∈ range k, r l) % r k) := by
  induction n generalizing r f with
  --> ⊢ ∏ k ∈ range 0, ∑ d ∈ range (r k), f k d = ∑ u ∈ range (∏ l ∈ range 0, r l), ∏ k ∈ range 0, …
  | zero => simp
  | succ n ih =>
    --> ih : ∀ (r : ℕ → ℕ) (f : ℕ → ℕ → M), ∏ k ∈ range n, ∑ d ∈ range (r k), f k d = ∑ u ∈ range (∏ l ∈ range n, r l), ∏ k ∈ range n, f k ((u / ∏ l ∈ range k, r l) % r k)
    --> ⊢ ∏ k ∈ range (n + 1), ∑ d ∈ range (r k), f k d = ∑ u ∈ range (∏ l ∈ range (n + 1), r l), ∏ k ∈ range (n + 1), …
    simp only [prod_range_succ']
    --> ⊢ (∏ k ∈ range n, ∑ d ∈ range (r (k + 1)), f (k + 1) d) * ∑ d ∈ range (r 0), f 0 d = ∑ x ∈ range ((∏ k ∈ range n, r (k + 1)) * r 0), (∏ x_1 ∈ range n, f (x_1 + 1) (x / ((∏ k ∈ range x_1, r (k + 1)) * r 0) % r (x_1 + 1))) * f 0 ((x / ∏ l ∈ range 0, r l) % r 0)
    rw [ih, sum_mul_sum, sum_flat]
    --> ⊢ ∑ q ∈ range ((∏ l ∈ range n, r (l + 1)) * r 0), (∏ k ∈ range n, f (k + 1) ((q / r 0 / ∏ l ∈ range k, r (l + 1)) % r (k + 1))) * f 0 (q % r 0) = …
    simp [Nat.div_div_eq_div_mul, mul_comm (r 0)]

lemma psd_dot {n} {Z M : ℕ → ℕ → ℝ} (h : psd n fun i j => Z (max i j) (min i j))
    (k : ∀ v : Fin n → ℝ, 0 ≤ ∑ i, ∑ j, v i * v j * M i j) : 0 ≤ ∑ i ∈ range n, ∑ j ∈ range n, Z (max i j) (min i j) * M i j := by
  obtain ⟨m, v, e⟩ := (Matrix.posSemidef_iff_eq_sum_vecMulVec (M := .of fun i j : Fin n => Z (max i.1 j) (min i.1 j))).1
    (.of_dotProduct_mulVec_nonneg (by ext; simp [max_comm, min_comm]) fun x => by
      --> x : Fin n → ℝ  ⊢ 0 ≤ star x ⬝ᵥ (Matrix.of fun i j => Z (max ↑i ↑j) (min ↑i ↑j)).mulVec x
      simpa [sum_range, dotProduct, Matrix.mulVec, mul_sum, mul_assoc] using h fun i => if h : i < n then x ⟨i, h⟩ else 0)
  --> m : ℕ;  v : Fin m → Fin n → ℝ
  --> e : (Matrix.of fun i j => Z (max ↑i ↑j) (min ↑i ↑j)) = ∑ i, Matrix.vecMulVec (v i) (star (v i))
  have e := congrFun₂ e
  --> e : ∀ (a b : Fin n), Matrix.of (fun i j => Z (max ↑i ↑j) (min ↑i ↑j)) a b = (∑ i, Matrix.vecMulVec (v i) (star (v i))) a b
  simp [Matrix.sum_apply, Matrix.vecMulVec] at e
  --> e : ∀ (a b : Fin n), Z (max ↑a ↑b) (min ↑a ↑b) = ∑ c, v c a * v c b
  simp only [sum_range, e, sum_mul]
  --> ⊢ 0 ≤ ∑ x, ∑ x_1, ∑ i, v i x * v i x_1 * M ↑x ↑x_1
  rw [sum_comm_cycle]
  --> ⊢ 0 ≤ ∑ z, ∑ x, ∑ y, v z x * v z y * M ↑x ↑y
  exact sum_nonneg fun _ _ => k _

lemma sgn_eq (n) : sgn n = (-1) ^ n := by simp [sgn, neg_one_pow_eq_ite, Nat.even_iff]

def dec (s : ℕ) : Site := fun a => crd s a - 16
def sw (s : ℕ) : Obs Site := if s = 0 then 1 else sp (dec s)
def word (p u : ℕ) := ∏ k ∈ range (wlen p), sw (st p u k)
@[fun_prop] lemma cont_sw (s) : Continuous (sw s) := by unfold sw; /-> ⊢ Continuous (if s = 0 then 1 else sp (dec s)) -/ split_ifs <;> fun_prop
lemma sw_sq (s) : sw s * sw s = 1 := by unfold sw; /-> ⊢ ((if s = 0 then 1 else sp (dec s)) * if s = 0 then 1 else sp (dec s)) = 1 -/ split_ifs <;> simp
lemma sw_pk (f : ℕ → ℕ) (x : Site) (h : ∀ a : Fin 3, f a < 512 ∧ x a = f a - 16) : sw (pk (f 0) (f 1) (f 2)) = sp x := by
  rw [sw, pk, if_neg (by omega)]
  --> ⊢ sp (dec (1 + f 0 + 512 * f 1 + 262144 * f 2)) = sp x
  congr 1; ext a
  --> a : Fin 3  ⊢ dec (1 + f 0 + 512 * f 1 + 262144 * f 2) a = x a
  simp [Fin.forall_fin_succ] at h
  --> h : (f 0 < 512 ∧ x 0 = ↑(f 0) - 16) ∧ (f 1 < 512 ∧ x 1 = ↑(f 1) - 16) ∧ f 2 < 512 ∧ x 2 = ↑(f 2) - 16
  fin_cases a <;> simp [dec, crd, -Int.natCast_ediv, -Int.natCast_emod] <;> omega
lemma sw_zero : sw (pk 16 16 16) = sp 0 := sw_pk (fun _ => 16) _ (by simp)

lemma sw_tr (h) : ∃ f v, ∀ s, tr h s ≠ 1 → sw (tr h s) = rl (aff f v) (sw s) := by
  refine ⟨fun a => h / 2 ^ a.1 % 2 = 1, fun a => ↑((if h / 2 ^ a.1 % 2 = 1 then 32 else 64) + h / 8 / 64 ^ a.1 % 64), fun s k => ?_⟩
  --> s : ℕ;  k : tr h s ≠ 1
  --> ⊢ sw (tr h s) = (rl (aff (fun a => decide (h / 2 ^ ↑a % 2 = 1)) fun a => ↑((if h / 2 ^ ↑a % 2 = 1 then 32 else 64) + h / 8 / 64 ^ ↑a % 64))) (sw s)
  unfold tr at *
  --> k : (if s = 0 then 0 else if crd s 0 < 64 ∧ crd s 1 < 64 ∧ crd s 2 < 64 then pk (mov h s 0) (mov h s 1) (mov h s 2) else 1) ≠ 1
  --> ⊢ sw (if s = 0 then 0 else if crd s 0 < 64 ∧ crd s 1 < 64 ∧ crd s 2 < 64 then pk (mov h s 0) (mov h s 1) (mov h s 2) else 1) = …
  split_ifs at k ⊢ with a b
  --> a : s = 0;  k : 0 ≠ 1
  --> ⊢ sw 0 = (rl (aff (fun a => decide (h / 2 ^ ↑a % 2 = 1)) fun a => ↑((if h / 2 ^ ↑a % 2 = 1 then 32 else 64) + h / 8 / 64 ^ ↑a % 64))) (sw s)
  · simp [sw, a]
  --> a : ¬s = 0;  b : crd s 0 < 64 ∧ crd s 1 < 64 ∧ crd s 2 < 64
  --> k : pk (mov h s 0) (mov h s 1) (mov h s 2) ≠ 1  ⊢ sw (pk (mov h s 0) (mov h s 1) (mov h s 2)) = …
  · rw [sw.eq_1 s, if_neg a]
    --> ⊢ … = … (sp (dec s))
    refine sw_pk (mov h s) _ fun i => ?_
    --> i : Fin 3  ⊢ mov h s ↑i < 512 ∧ aff … (fun a => …) (dec s) i = ↑(mov h s ↑i) - 16
    have : crd s i < 64 := by fin_cases i <;> simp [b]
    simp only [mov, aff, dec, decide_eq_true_eq]
    split_ifs <;> omega
  --> a : ¬s = 0;  b : ¬(crd s 0 < 64 ∧ crd s 1 < 64 ∧ crd s 2 < 64);  k : 1 ≠ 1
  --> ⊢ sw 1 = (rl (aff (fun a => decide (h / 2 ^ ↑a % 2 = 1)) fun a => ↑((if h / 2 ^ ↑a % 2 = 1 then 32 else 64) + h / 8 / 64 ^ ↑a % 64))) (sw s)
  · contradiction

lemma same_eq (h : St T ω) {i} (k : same i = 1) : ω (word (SP i) (SU i)) = ω (word (SP (i + 1)) (SU (i + 1))) := by
  unfold same at k
  --> k : (have n := wlen (SP i); have m := n + wlen (SP (i + 1)); have C := fun k => if k < n then tr (SH i) (st (SP i) (SU i) k) else tr (SH (i + 1)) (st (SP (i + 1)) (SU (i + 1)) (k - n)); if ∀ k < m, C k = 0 ∨ C k ≠ 1 ∧ (∑ l ∈ range m, if C l = C k then 1 else 0) % 2 = 0 then 1 else 0) = 1
  extract_lets n m C at k
  --> n m : ℕ;  C : ℕ → ℕ
  --> k : (if ∀ k < m, C k = 0 ∨ C k ≠ 1 ∧ (∑ l ∈ range m, if C l = C k then 1 else 0) % 2 = 0 then 1 else 0) = 1
  have k := (ite_ne_right_iff.1 (k.trans_ne one_ne_zero)).1
  --> k : ∀ k < m, C k = 0 ∨ C k ≠ 1 ∧ (∑ l ∈ range m, if C l = C k then 1 else 0) % 2 = 0
  have e : ∏ k ∈ range m, sw (C k) = 1 := by
    rw [Finset.prod_comp]
    --> ⊢ ∏ b ∈ image C (range m), sw b ^ #({a ∈ range m | C a = b}) = 1
    refine prod_eq_one (forall_mem_image.2 fun l hl => ?_)
    --> l : ℕ;  hl : l ∈ range m  ⊢ sw (C l) ^ #({a ∈ range m | C a = C l}) = 1
    obtain k | ⟨-, k⟩ := k l (mem_range.1 hl)
    --> k : C l = 0
    · simp [k, sw]
    --> k : (∑ l_1 ∈ range m, if C l_1 = C l then 1 else 0) % 2 = 0
    obtain ⟨r, e⟩ := Nat.even_iff.2 k
    --> r : ℕ;  e : (∑ l_1 ∈ range m, if C l_1 = C l then 1 else 0) = r + r
    rw [card_filter, e, pow_add, ← mul_pow, sw_sq, one_pow]
  rw [prod_range_add] at e
  --> e : (∏ x ∈ range n, sw (C x)) * ∏ x ∈ range (wlen (SP (i + 1))), sw (C (n + x)) = 1
  have e := left_inv_eq_right_inv e (c := ∏ x ∈ range (wlen (SP (i + 1))), sw (C (n + x))) (by simp [← prod_mul_distrib, sw_sq])
  --> e : ∏ x ∈ range n, sw (C x) = ∏ x ∈ range (wlen (SP (i + 1))), sw (C (n + x))
  have (i : ℕ) (C : ℕ → ℕ) (k : ∀ k < wlen (SP i), C k = tr (SH i) (st (SP i) (SU i) k) ∧ C k ≠ 1) :
      ω (word (SP i) (SU i)) = ω (∏ k ∈ range (wlen (SP i)), sw (C k)) := by
    obtain ⟨f, v, e⟩ := sw_tr (SH i)
    --> f : Fin 3 → Bool;  v : Fin 3 → ℤ
    --> e : ∀ (s : ℕ), tr (SH i) s ≠ 1 → sw (tr (SH i) s) = (rl (aff f v)) (sw s)
    rw [← h.aff f v, word, map_prod]
    --> ⊢ ω (∏ x ∈ range (wlen (SP i)), (rl (aff f v)) (sw (st (SP i) (SU i) x))) = …
    congr! 2 with l hl
    --> l : ℕ;  hl : l ∈ range (wlen (SP i))  ⊢ (rl (aff f v)) (sw (st (SP i) (SU i) l)) = sw (C l)
    obtain ⟨a, b⟩ := k l (mem_range.1 hl)
    --> a : C l = tr (SH i) (st (SP i) (SU i) l);  b : C l ≠ 1
    rw [a, e _ (a ▸ b)]
  rw [this i C, e, this]
  --> ⊢ ∀ k < wlen (SP (i + 1)), C (n + k) = tr (SH (i + 1)) (st (SP (i + 1)) (SU (i + 1)) k) ∧ C (n + k) ≠ 1
  all_goals exact fun l hl => ⟨by simp [C, n, hl], (k _ (by omega)).elim (by omega) (·.1)⟩

def tm (t p : ℕ) : Obs Site := if tag p = t then ∑ u ∈ range (cnt p), co p u • word p u else 0

theorem engine (F : Facts) (h : St T ω) (t) : ∑ p ∈ range NP, ω (tm t p) ≤ RES t := by
  obtain ⟨-, h1, h2⟩ := F.2.2.2.2.2.1
  --> h1 : ∀ i < NT, SP i < NP ∧ SU i < cnt (SP i)
  --> h2 : ∀ i < NT - 1, key i < key (i + 1) ∨ key i = key (i + 1) ∧ OFF (SP i) + SU i < OFF (SP (i + 1)) + SU (i + 1) ∧ same i = 1
  have b (c p u) : c * ω (word p u) ≤ |c| := (le_abs_self _).trans (by
    --> c : ℝ;  p u : ℕ  ⊢ |c * ω (word p u)| ≤ |c|
    rw [abs_mul]
    --> ⊢ |c| * |ω (word p u)| ≤ |c|
    refine mul_le_of_le_one_right (abs_nonneg _) (h.abs (by unfold word; fun_prop) fun σ => ?_)
    --> σ : Cfg Site  ⊢ |word p u σ| ≤ 1
    simp [word, abs_prod, sw, ite_apply, apply_ite abs])
  have e : ∑ i ∈ range NT, (if TG i = t then CO i else 0) * ω (word (SP i) (SU i)) = ∑ p ∈ range NP, ω (tm t p) := by
    have inj : Set.InjOn (fun i => (⟨SP i, SU i⟩ : Σ _ : ℕ, ℕ)) (range NT) := by
      refine .of_comp (g := fun x => toLex (HS (OFF x.1 + x.2) / 2097152, OFF x.1 + x.2))
        ((strictMonoOn_Iic_of_lt_succ (n := NT - 1) fun i hi => ?_).injOn.mono (by grind))
      --> i : ℕ;  hi : i < NT - 1
      --> ⊢ ((fun x => toLex (HS (OFF x.fst + x.snd) / 2097152, OFF x.fst + x.snd)) ∘ fun i => ⟨SP i, SU i⟩) i < ((fun x => toLex (HS (OFF x.fst + x.snd) / 2097152, OFF x.fst + x.snd)) ∘ fun i => ⟨SP i, SU i⟩) (Order.succ i)
      have := h2 i hi
      --> this : key i < key (i + 1) ∨ key i = key (i + 1) ∧ OFF (SP i) + SU i < OFF (SP (i + 1)) + SU (i + 1) ∧ same i = 1
      have e (i) : HS (OFF (SP i) + SU i) / 2097152 = key i := by rw [key, SH]
      simp only [comp, Prod.Lex.toLex_lt_toLex, e, Order.succ_eq_add_one]; /-> ⊢ key i < key (i + 1) ∨ key i = key (i + 1) ∧ OFF (SP i) + SU i < OFF (SP (i + 1)) + SU (i + 1) -/ omega
    --> inj : Set.InjOn (fun i => ⟨SP i, SU i⟩) ↑(range NT)
    have := sum_image (f := fun x => (if tag x.1 = t then co x.1 x.2 else 0) * ω (word x.1 x.2)) inj
    --> this : ∑ x ∈ image (fun i => ⟨SP i, SU i⟩) (range NT), (if tag x.fst = t then co x.fst x.snd else 0) * ω (word x.fst x.snd) = ∑ x ∈ range NT, (if tag ⟨SP x, SU x⟩.fst = t then co ⟨SP x, SU x⟩.fst ⟨SP x, SU x⟩.snd else 0) * ω (word ⟨SP x, SU x⟩.fst ⟨SP x, SU x⟩.snd)
    rw [eq_of_subset_of_card_le (s := image _ _) (t := (range NP).sigma fun p => range (cnt p)) (by simpa [image_subset_iff] using h1)
      (by rw [card_image_of_injOn inj]; simp [NT]), sum_sigma] at this
    --> this : ∑ a ∈ range NP, ∑ s ∈ range (cnt a), (if tag ⟨a, s⟩.fst = t then co ⟨a, s⟩.fst ⟨a, s⟩.snd else 0) * ω (word ⟨a, s⟩.fst ⟨a, s⟩.snd) = …
    refine this.symm.trans (sum_congr rfl fun p _ => ?_)
    --> p : ℕ;  x✝ : p ∈ range NP
    --> ⊢ ∑ s ∈ range (cnt p), (if tag ⟨p, s⟩.fst = t then co ⟨p, s⟩.fst ⟨p, s⟩.snd else 0) * ω (word ⟨p, s⟩.fst ⟨p, s⟩.snd) = ω (tm t p)
    by_cases k : tag p = t <;> simp [tm, k]
  have (n : ℕ) (hn : n ≤ NT - 1) : ∑ i ∈ range (n + 1), (if TG i = t then CO i else 0) * ω (word (SP i) (SU i)) ≤
      CAR t n * ω (word (SP n) (SU n)) + ∑ i ∈ range n, if key i = key (i + 1) then 0 else |CAR t i| := by
    induction n with
    --> hn : 0 ≤ NT - 1  ⊢ ∑ i ∈ range (0 + 1), … ≤ CAR t 0 * ω (word (SP 0) (SU 0)) + ∑ i ∈ range 0, …
    | zero => rw [CAR]; /-> ⊢ … ≤ ((if TG 0 = t then CO 0 else 0) + if 0 = 0 then 0 else if key (0 - 1) = key 0 then CAR t (0 - 1) else 0) * ω (word (SP 0) (SU 0)) + … -/ simp
    | succ n ih =>
      --> ih : n ≤ NT - 1 → ∑ i ∈ range (n + 1), (if TG i = t then CO i else 0) * ω (word (SP i) (SU i)) ≤ CAR t n * ω (word (SP n) (SU n)) + ∑ i ∈ range n, if key i = key (i + 1) then 0 else |CAR t i|
      --> hn : n + 1 ≤ NT - 1
      --> ⊢ ∑ i ∈ range (n + 1 + 1), … ≤ CAR t (n + 1) * ω (word (SP (n + 1)) (SU (n + 1))) + ∑ i ∈ range (n + 1), …
      grw [sum_range_succ, ih (by omega), sum_range_succ, CAR.eq_1 t (n + 1), if_neg n.succ_ne_zero, Nat.add_sub_cancel]
      --> ⊢ (CAR t n * ω (word (SP n) (SU n)) + ∑ i ∈ range n, …) + (if TG (n + 1) = t then CO (n + 1) else 0) * ω (word (SP (n + 1)) (SU (n + 1))) ≤ ((if TG (n + 1) = t then CO (n + 1) else 0) + if key n = key (n + 1) then CAR t n else 0) * ω (word (SP (n + 1)) (SU (n + 1))) + ((∑ x ∈ range n, if key x = key (x + 1) then 0 else |CAR t x|) + if key n = key (n + 1) then 0 else |CAR t n|)
      generalize ite (TG _ = t) _ _ = c
      --> c : ℝ
      --> ⊢ … + c * ω (word (SP (n + 1)) (SU (n + 1))) ≤ (c + …) * ω (word (SP (n + 1)) (SU (n + 1))) + …
      split_ifs with k
      --> k : key n = key (n + 1)
      --> ⊢ … ≤ (c + CAR t n) * ω (word (SP (n + 1)) (SU (n + 1))) + ((∑ i ∈ range n, if key i = key (i + 1) then 0 else |CAR t i|) + 0)
      · rw [same_eq h ((h2 n hn).resolve_left k.not_lt).2.2]; /-> ⊢ (CAR t n * ω (word (SP (n + 1)) (SU (n + 1))) + …) + … ≤ … -/ linarith
      --> k : ¬key n = key (n + 1)
      --> ⊢ … ≤ (c + 0) * ω (word (SP (n + 1)) (SU (n + 1))) + ((∑ i ∈ range n, if key i = key (i + 1) then 0 else |CAR t i|) + |CAR t n|)
      · linarith [b (CAR t n) (SP n) (SU n)]
  rw [← e, RES]
  --> ⊢ ∑ i ∈ range NT, (if TG i = t then CO i else 0) * ω (word (SP i) (SU i)) ≤ |CAR t (NT - 1)| + ∑ i ∈ range (NT - 1), if key i = key (i + 1) then 0 else |CAR t i|
  obtain k | k := NT.eq_zero_or_pos
  --> k : NT = 0
  · simp [k]
  --> k : NT > 0
  exact (Nat.sub_add_cancel k ▸ this _ le_rfl).trans (add_le_add (b ..) le_rfl)

def axf (b : ℕ) : Fin 3 := ⟨axs b, by unfold axs; /-> ⊢ AX b % 3 < 3 -/ omega⟩
def osite (b g i k : ℕ) : Site := fun a => GO b g i k a - 8
def Op (b g i : ℕ) := (range (ln b i)).image (osite b g i)
lemma eqs_eq (b g i k h j l) : eqs b g i k h j l = 0 ↔ osite b g i k ≠ osite b h j l := by
  simp [eqs, osite, funext_iff, Fin.forall_fin_succ]
lemma osite_inj (F : Facts) {b g i} (hb : b < NB) (hg : g < 4) (hi : i < NO) : Set.InjOn (osite b g i) (range (ln b i)) :=
  fun k hk l hl e => (((F.2.2.2.1 b hb g hg i hi k (by simpa using hk)).2 l (by simpa using hl)).resolve_right (by simpa [eqs_eq])).symm
lemma GO_le (b g i k a) : GO b g i k a ≤ 16 := by unfold GO; /-> ⊢ (if g / 2 ^ ((axs b + 2 - a) % 3) % 2 = 1 then 16 - OP b i k a % 16 else OP b i k a % 16) ≤ 16 -/ split_ifs <;> omega

abbrev TN (i : Fin 3) := TH i

lemma Kr_eq (F : Facts) {b i j g c} (hb : b < NB) (hi : i < NO) (hj : j < NO) (hg : g < 4) (hc : c < 2) :
    ∑ u ∈ range (cnt1 b i j g c), co1 b i j g c u • ∏ k ∈ range (len1 b i j g c), sw (st1 b i j g c u k) =
    (if c = 1 then zc b 0 i j g else zc b 1 i j g - zc b 0 i j g) • Kr TN (axf b) c (Op b 0 i) (Op b g j) := by
  have e1 (k) : sw (pk (xa b i c k 0) (xa b i c k 1) (xa b i c k 2)) = sp (rf (axf b) ↑c (osite b 0 i k)) :=
    sw_pk _ _ fun a => by have := GO_le b 0 i k a; simp only [xa, rf, osite, axf, Fin.ext_iff]; /-> k : ℕ;  a : Fin 3;  this : GO b 0 i k ↑a ≤ 16  ⊢ (if ↑a = axs b then c + 24 - GO b 0 i k ↑a else 8 + GO b 0 i k ↑a) < 512 ∧ (if ↑a = axs b then ↑c - (↑(GO b 0 i k ↑a) - 8) else ↑(GO b 0 i k ↑a) - 8) = ↑(if ↑a = axs b then c + 24 - GO b 0 i k ↑a else 8 + GO b 0 i k ↑a) - 16 -/ split_ifs <;> omega
  have e2 (k d) (h : d < 2) : sw (sb b j g k d) = sp (osite b g j k + Pi.single (axf b) ↑d) :=
    sw_pk (xb b j g k d) _ fun a => by
      --> k d : ℕ;  h : d < 2;  a : Fin 3
      --> ⊢ xb b j g k d ↑a < 512 ∧ (osite b g j k + Pi.single (axf b) ↑d) a = ↑(xb b j g k d ↑a) - 16
      have := GO_le b g j k a; simp only [xb, osite, axf, Fin.ext_iff, Pi.add_apply, Pi.single_apply]; /-> this : GO b g j k ↑a ≤ 16  ⊢ (8 + GO b g j k ↑a + if ↑a = axs b then d else 0) < 512 ∧ (↑(GO b g j k ↑a) - 8 + if ↑a = axs b then ↑d else 0) = ↑(8 + GO b g j k ↑a + if ↑a = axs b then d else 0) - 16 -/ split_ifs <;> omega
  simp only [co1, mul_smul, ← smul_sum, ← zz.eq_1, cnt1]
  --> ⊢ zz b i j g c • ∑ x ∈ range (if zz b i j g c = 0 then 0 else ∏ l ∈ range (ln b j), rad b i j g c l), (∏ k ∈ range (ln b j), if rad b i j g c k = 1 then 1 else if dig b i j g c x k = 0 then -1 else CT (axs b)) • ∏ k ∈ range (len1 b i j g c), sw (st1 b i j g c x k) = zz b i j g c • …
  split_ifs with z; /-> z : zz b i j g c = 0  ⊢ zz b i j g c • ∑ x ∈ range 0, … = … -/ simp [z]
  --> z : ¬zz b i j g c = 0  ⊢ zz b i j g c • ∑ x ∈ range (∏ l ∈ range (ln b j), rad b i j g c l), … = …
  congr 1
  --> ⊢ ∑ x ∈ range (∏ l ∈ range (ln b j), rad b i j g c l), (∏ k ∈ range (ln b j), if rad b i j g c k = 1 then 1 else if dig b i j g c x k = 0 then -1 else CT (axs b)) • ∏ k ∈ range (len1 b i j g c), sw (st1 b i j g c x k) = Kr TN (axf b) (↑c) (Op b 0 i) (Op b g j)
  rw [Kr, prod_filter, mul_assoc, ← prod_mul_distrib, Op, Op, prod_image (osite_inj F hb hg hj), prod_image (osite_inj F hb (by simp) hi)]
  --> ⊢ … = (∏ x ∈ range (ln b i), sp (rf (axf b) (↑c) (osite b 0 i x))) * ∏ x ∈ range (ln b j), sp (osite b g j x) * if ↑c = 1 ∧ osite b g j x (axf b) = 0 ∧ osite b g j x ∈ image (osite b 0 i) (range (ln b i)) then (TN (axf b) + (TN (axf b))⁻¹) • (sp (osite b g j x) * sp (osite b g j x + uv (axf b))) - 1 else 1
  have := prod_radix (ln b j) (rad b i j g c) fun k d => (if rad b i j g c k = 1 then 1 else if d = 0 then -1 else CT (axs b)) • sw (sb b j g k d)
  --> this : ∏ k ∈ range (ln b j), ∑ d ∈ range (rad b i j g c k), (if rad b i j g c k = 1 then 1 else if d = 0 then -1 else CT (axs b)) • sw (sb b j g k d) = ∑ u ∈ range (∏ l ∈ range (ln b j), rad b i j g c l), ∏ k ∈ range (ln b j), (if rad b i j g c k = 1 then 1 else if (u / ∏ l ∈ range k, rad b i j g c l) % rad b i j g c k = 0 then -1 else CT (axs b)) • sw (sb b j g k ((u / ∏ l ∈ range k, rad b i j g c l) % rad b i j g c k))
  rw [(prod_congr rfl fun k _ => ?_).trans this, mul_sum]
  --> ⊢ … = ∑ i_1 ∈ range (∏ l ∈ range (ln b j), rad b i j g c l), … * ∏ k ∈ range (ln b j), (if rad b i j g c k = 1 then 1 else if (i_1 / ∏ l ∈ range k, rad b i j g c l) % rad b i j g c k = 0 then -1 else CT (axs b)) • sw (sb b j g k ((i_1 / ∏ l ∈ range k, rad b i j g c l) % rad b i j g c k))
  · refine sum_congr rfl fun u _ => ?_
    --> u : ℕ;  x✝ : u ∈ range (∏ l ∈ range (ln b j), rad b i j g c l)
    --> ⊢ (∏ k ∈ range (ln b j), if rad b i j g c k = 1 then 1 else if dig b i j g c u k = 0 then -1 else CT (axs b)) • ∏ k ∈ range (len1 b i j g c), sw (st1 b i j g c u k) = … * ∏ k ∈ range (ln b j), (if rad b i j g c k = 1 then 1 else if (u / ∏ l ∈ range k, rad b i j g c l) % rad b i j g c k = 0 then -1 else CT (axs b)) • sw (sb b j g k ((u / ∏ l ∈ range k, rad b i j g c l) % rad b i j g c k))
    rw [prod_smul, mul_smul_comm, len1, prod_range_add]
    --> ⊢ … • ((∏ x ∈ range (ln b i), sw (st1 b i j g c u x)) * ∏ x ∈ range (ln b j), sw (st1 b i j g c u (ln b i + x))) = (∏ i_1 ∈ range (ln b j), if rad b i j g c i_1 = 1 then 1 else if (u / ∏ l ∈ range i_1, rad b i j g c l) % rad b i j g c i_1 = 0 then -1 else CT (axs b)) • (… * ∏ i_1 ∈ range (ln b j), sw (sb b j g i_1 ((u / ∏ l ∈ range i_1, rad b i j g c l) % rad b i j g c i_1)))
    congr 2 <;> refine prod_congr rfl fun k hk => ?_
    --> k : ℕ;  hk : k ∈ range (ln b i)  ⊢ sw (st1 b i j g c u k) = sp (rf (axf b) (↑c) (osite b 0 i k))
    · rw [st1, if_pos (mem_range.1 hk), e1]
    --> k : ℕ;  hk : k ∈ range (ln b j)
    --> ⊢ sw (st1 b i j g c u (ln b i + k)) = sw (sb b j g k ((u / ∏ l ∈ range k, rad b i j g c l) % rad b i j g c k))
    · simp [st1, dig]
  --> k : ℕ;  x✝ : k ∈ range (ln b j)
  --> ⊢ (sp (osite b g j k) * if ↑c = 1 ∧ osite b g j k (axf b) = 0 ∧ osite b g j k ∈ … then (TN (axf b) + (TN (axf b))⁻¹) • (sp (osite b g j k) * sp (osite b g j k + uv (axf b))) - 1 else 1) = ∑ d ∈ range (rad b i j g c k), (if rad b i j g c k = 1 then 1 else if d = 0 then -1 else CT (axs b)) • sw (sb b j g k d)
  have : rad b i j g c k = if (c : ℤ) = 1 ∧ osite b g j k (axf b) = 0 ∧ osite b g j k ∈ Op b 0 i then 2 else 1 := by
    simp [rad, eqs_eq, Op]; simp [osite, axf, sub_eq_zero]; /-> ⊢ (if c = 1 ∧ GO b g j k (axs b) = 8 ∧ ∃ x < ln b i, osite b 0 i x = osite b g j k then 2 else 1) = if c = 1 ∧ ↑(GO b g j k (axs b)) = 8 ∧ ∃ x < ln b i, osite b 0 i x = osite b g j k then 2 else 1 -/ norm_cast
  rw [this, ← Op]
  --> ⊢ (sp (osite b g j k) * if ↑c = 1 ∧ osite b g j k (axf b) = 0 ∧ osite b g j k ∈ Op b 0 i then … else 1) = ∑ d ∈ range (if ↑c = 1 ∧ osite b g j k (axf b) = 0 ∧ osite b g j k ∈ Op b 0 i then 2 else 1), (if (if ↑c = 1 ∧ osite b g j k (axf b) = 0 ∧ osite b g j k ∈ Op b 0 i then 2 else 1) = 1 then 1 else if d = 0 then -1 else CT (axs b)) • sw (sb b j g k d)
  by_cases m : (c : ℤ) = 1 ∧ osite b g j k (axf b) = 0 ∧ osite b g j k ∈ Op b 0 i
  --> m : ↑c = 1 ∧ osite b g j k (axf b) = 0 ∧ osite b g j k ∈ Op b 0 i
  · simp only [if_pos m]; simp [sum_range_succ, e2, mul_sub, ← mul_assoc, neg_add_eq_sub, CT]; /-> ⊢ (TN (axf b) + (TN (axf b))⁻¹) • sp (osite b g j k + uv (axf b)) = (TH (axs b) + (TH (axs b))⁻¹) • sp (osite b g j k + Pi.single (axf b) 1) -/ rfl
  --> m : ¬(↑c = 1 ∧ osite b g j k (axf b) = 0 ∧ osite b g j k ∈ Op b 0 i)
  · simp only [if_neg m]; /-> ⊢ sp (osite b g j k) * 1 = ∑ x ∈ range 1, (if True then 1 else if x = 0 then -1 else CT (axs b)) • sw (sb b j g k x) -/ simp [e2]

lemma Kr_aff (T i c A B) {s} (h : s i = false) : Kr T i c (image (aff s 0) A) (image (aff s 0) B) = rl (aff s 0) (Kr T i c A B) := by
  have : Injective (aff s (0 : Site)) := Involutive.injective fun x => by ext; simp only [aff]; /-> x : Fin 3 → ℤ  ⊢ (if s x✝ = true then 0 x✝ - if s x✝ = true then 0 x✝ - x x✝ else 0 x✝ + x x✝ else 0 x✝ + if s x✝ = true then 0 x✝ - x x✝ else 0 x✝ + x x✝) = x x✝ -/ split_ifs <;> simp
  simp only [Kr, filter_image, prod_image this.injOn, this.mem_finset_image]
  --> ⊢ ((∏ x ∈ A, sp (rf i c (aff s 0 x))) * ∏ x ∈ B, sp (aff s 0 x)) * ∏ x ∈ B with c = 1 ∧ aff s 0 x i = 0 ∧ x ∈ A, ((T i + (T i)⁻¹) • (sp (aff s 0 x) * sp (aff s 0 x + uv i)) - 1) = (rl (aff s 0)) (((∏ x ∈ A, sp (rf i c x)) * ∏ x ∈ B, sp x) * ∏ x ∈ B with c = 1 ∧ x i = 0 ∧ x ∈ A, ((T i + (T i)⁻¹) • (sp x * sp (x + uv i)) - 1))
  simp [show ∀ x : Site, aff s 0 x i = x i by simp [aff, h]]
  --> ⊢ … * ∏ x ∈ B with c = 1 ∧ x i = 0 ∧ x ∈ A, … = ((∏ x ∈ A, sp (aff s 0 (rf i c x))) * ∏ x ∈ B, sp (aff s 0 x)) * ∏ x ∈ B with c = 1 ∧ x i = 0 ∧ x ∈ A, ((T i + (T i)⁻¹) • (sp (aff s 0 x) * sp (aff s 0 (x + uv i))) - 1)
  have (x : Site) : rf i c (aff s 0 x) = aff s 0 (rf i c x) ∧ aff s 0 x + uv i = aff s 0 (x + uv i) := by
    constructor <;> ext j <;> by_cases k : j = i <;> simp [aff, rf, uv, k, h]
  simp only [this]

lemma Op_xor (b i) {g h} (hg : g < 4) (hh : h < 4) : Op b h i = (Op b (g ^^^ h) i).image (aff (fun a => g / 2 ^ ((axs b + 2 - a) % 3) % 2 = 1) 0) := by
  rw [Op, Op, image_image]
  --> ⊢ image (osite b h i) (range (ln b i)) = image (aff … 0 ∘ osite b (g ^^^ h) i) (range (ln b i))
  congr 1; ext k a
  --> k : ℕ;  a : Fin 3
  --> ⊢ osite b h i k a = (aff (fun a => decide (g / 2 ^ ((axs b + 2 - ↑a) % 3) % 2 = 1)) 0 ∘ osite b (g ^^^ h) i) k a
  simp only [osite, GO, aff, comp, Nat.xor_div_two_pow, Nat.xor_mod_two_eq, decide_eq_true_eq, Pi.zero_apply]
  split_ifs <;> omega

lemma block_pos (F : Facts) (h : St T ω) {b k} (hb : b < NB) (hk : k < 2) :
    0 ≤ ∑ i ∈ range NO, ∑ j ∈ range NO, ∑ g ∈ range 4, zc b k i j g * Sf T ω (axf b) k (Op b 0 i) (Op b g j) := by
  simp only [zc, sum_mul]
  --> ⊢ 0 ≤ ∑ x ∈ range NO, ∑ x_1 ∈ range NO, ∑ g ∈ range 4, ∑ i ∈ range 4, chr i g * ZL b k i (max x x_1) (min x x_1) * Sf T ω (axf b) k (Op b 0 x) (Op b g x_1)
  conv_rhs => enter [2, i, 2, j]; rw [sum_comm]
  --> ⊢ 0 ≤ ∑ i ∈ range NO, ∑ j ∈ range NO, ∑ y ∈ range 4, ∑ x ∈ range 4, chr y x * ZL b k y (max i j) (min i j) * Sf T ω (axf b) k (Op b 0 i) (Op b x j)
  rw [sum_comm_cycle]
  --> ⊢ 0 ≤ ∑ z ∈ range 4, ∑ x ∈ range NO, ∑ y ∈ range NO, ∑ x_1 ∈ range 4, chr z x_1 * ZL b k z (max x y) (min x y) * Sf T ω (axf b) k (Op b 0 x) (Op b x_1 y)
  refine sum_nonneg fun x hx => ?_
  --> x : ℕ;  hx : x ∈ range 4
  --> ⊢ 0 ≤ ∑ x_1 ∈ range NO, ∑ y ∈ range NO, ∑ x_2 ∈ range 4, chr x x_2 * ZL b k x (max x_1 y) (min x_1 y) * Sf T ω (axf b) k (Op b 0 x_1) (Op b x_2 y)
  simp only [mul_comm (chr _ _), mul_assoc, ← mul_sum]
  --> ⊢ 0 ≤ ∑ x_1 ∈ range NO, ∑ x_2 ∈ range NO, ZL b k x (max x_1 x_2) (min x_1 x_2) * ∑ i ∈ range 4, Sf T ω (axf b) k (Op b 0 x_1) (Op b i x_2) * chr x i
  rw [mem_range] at hx
  --> hx : x < 4
  refine psd_dot (F.1 b hb k hk x hx) fun v => nonneg_of_mul_nonneg_right ?_ four_pos
  --> v : Fin NO → ℝ
  --> ⊢ 0 ≤ 4 * ∑ i, ∑ j, v i * v j * ∑ i_1 ∈ range 4, Sf T ω (axf b) k (Op b 0 ↑i) (Op b i_1 ↑j) * chr x i_1
  have (i j : ℕ) (g f : Fin 4) : Sf T ω (axf b) k (Op b g i) (Op b f j) = Sf T ω (axf b) k (Op b 0 i) (Op b (g.1 ^^^ f) j) := by
    rw [Op_xor b i g.2 g.2, Op_xor b j g.2 f.2, Sf, Kr_aff, Kr_aff] <;> simp [h.aff, Sf, axf, Nat.div_eq_of_lt g.2]
  refine (h.sf (axf b) k (Fin NO × Fin 4) (fun a => v a.1 * chr x a.2) (fun a => Op b a.2 a.1) fun a =>
    forall_mem_image.2 fun l hl => ?_).trans_eq ?_
  --> a : Fin NO × Fin 4;  l : ℕ;  hl : l ∈ range (ln b ↑a.1)  ⊢ 0 ≤ osite b (↑a.2) (↑a.1) l (axf b)
  · simpa [osite, axf] using (F.2.2.2.1 b hb _ a.2.2 _ a.1.2 l (mem_range.1 hl)).1
  --> ⊢ ∑ a, ∑ b_1, v a.1 * chr x ↑a.2 * (v b_1.1 * chr x ↑b_1.2) * Sf T ω (axf b) k (Op b ↑a.2 ↑a.1) (Op b ↑b_1.2 ↑b_1.1) = …
  simp only [this, Fintype.sum_prod_type, mul_sum _ _ (4 : ℝ)]
  --> ⊢ ∑ x_1, ∑ x_2, ∑ x_3, ∑ x_4, v x_1 * chr x ↑x_2 * (v x_3 * chr x ↑x_4) * Sf T ω (axf b) k (Op b 0 ↑x_1) (Op b (↑x_2 ^^^ ↑x_4) ↑x_3) = ∑ x_1, ∑ i, 4 * (v x_1 * v i * ∑ i_1 ∈ range 4, Sf T ω (axf b) k (Op b 0 ↑x_1) (Op b i_1 ↑i) * chr x i_1)
  congr! 1; rw [sum_comm]; congr! 1
  --> x✝¹ : Fin NO;  a✝¹ : x✝¹ ∈ univ;  x✝ : Fin NO;  a✝ : x✝ ∈ univ
  --> ⊢ ∑ x_1, ∑ x_2, v x✝¹ * chr x ↑x_1 * (v x✝ * chr x ↑x_2) * Sf T ω (axf b) k (Op b 0 ↑x✝¹) (Op b (↑x_1 ^^^ ↑x_2) ↑x✝) = 4 * (v x✝¹ * v x✝ * ∑ i ∈ range 4, Sf T ω (axf b) k (Op b 0 ↑x✝¹) (Op b i ↑x✝) * chr x i)
  interval_cases x <;> simp [Fin.sum_univ_four, sum_range_succ, chr, sgn] <;> ring

lemma dlr_zero (F : Facts) (h : St TN ω) {d} (hd : d < ND) :
    ω (∑ u ∈ range 128, co2 d u • ∏ k ∈ range (7 + DL d), sw (st2 d u k)) = 0 := by
  simp only [co2, sum_smul, mul_smul (DB _ _)]
  --> ⊢ ω (∑ u ∈ range 128, ∑ x ∈ range 64, DB d x • (CH x (u / 2) * PJ x (u % 2)) • …) = 0
  rw [sum_comm, map_sum]
  --> ⊢ ∑ x ∈ range 64, ω (∑ x_1 ∈ range 128, DB d x • (CH x (x_1 / 2) * PJ x (x_1 % 2)) • ∏ k ∈ range (7 + DL d), sw (st2 d x_1 k)) = 0
  refine sum_eq_zero fun s _ => ?_
  --> s : ℕ;  x✝ : s ∈ range 64
  --> ⊢ ω (∑ x ∈ range 128, DB d s • (CH s (x / 2) * PJ s (x % 2)) • ∏ k ∈ range (7 + DL d), sw (st2 d x k)) = 0
  let N (k) := sw (pk (xn k 0) (xn k 1) (xn k 2))
  have key (n) (f : ℕ → ℕ) (k : ∀ k < n, f k ≠ pk 16 16 16) : ∃ s : Finset Site, 0 ∉ s ∧ ∀ k ∈ range n, sw (f k) ∈ Dep ↑s := by
    refine ⟨((range n).image (dec ∘ f)).erase 0, by simp, fun l hl => ?_⟩
    --> l : ℕ;  hl : l ∈ range n  ⊢ sw (f l) ∈ Dep ↑((image (dec ∘ f) (range n)).erase 0)
    unfold sw; split_ifs
    --> h✝ : f l = 0  ⊢ 1 ∈ Dep ↑((image (dec ∘ f) (range n)).erase 0)
    · simp
    --> h✝ : ¬f l = 0  ⊢ sp (dec (f l)) ∈ Dep ↑((image (dec ∘ f) (range n)).erase 0)
    refine sp_dep (mem_erase.2 ⟨fun e => k l (mem_range.1 hl) ?_, mem_image_of_mem _ hl⟩)
    --> e : dec (f l) = 0  ⊢ f l = pk 16 16 16
    simp [funext_iff, Fin.forall_fin_succ, dec, crd, pk] at e ⊢; /-> e : ↑(f l - 1) % 512 - 16 = 0 ∧ ↑(f l - 1) / 512 % 512 - 16 = 0 ∧ ↑(f l - 1) / 262144 - 16 = 0  ⊢ f l = 4202513 -/ omega
  obtain ⟨A, a, a'⟩ := key _ _ (F.2.2.2.2.1 d hd)
  --> A : Finset Site;  a : 0 ∉ A;  a' : ∀ k ∈ range (DL d), sw (DS d k) ∈ Dep ↑A
  obtain ⟨B, b, b'⟩ := key 6 (fun k => pk (xn k 0) (xn k 1) (xn k 2)) (by decide)
  --> B : Finset Site;  b : 0 ∉ B;  b' : ∀ k ∈ range 6, sw (pk (xn k 0) (xn k 1) (xn k 2)) ∈ Dep ↑B
  rw [← smul_sum, map_smul]
  --> ⊢ DB d s • ω (∑ x ∈ range 128, (CH s (x / 2) * PJ s (x % 2)) • ∏ k ∈ range (7 + DL d), sw (st2 d x k)) = 0
  refine smul_eq_zero_of_right _ (Eq.trans (congrArg ω ?_) (h.dlr (A ∪ B) (by simp [a, b])
    ((2 : ℝ) • (∏ k ∈ range 6, ∑ j ∈ range 2, (sgn (s / 2 ^ k) • N k) ^ j) * ∏ k ∈ range (DL d), sw (DS d k))
    (mul_mem (Subalgebra.smul_mem _ (dep_mono (prod_mem fun k hk => sum_mem fun _ _ => pow_mem (Subalgebra.smul_mem _ (b' k hk) _) _) (by simp)) _)
      (dep_mono (prod_mem a') (by simp))) (by fun_prop)))
  --> ⊢ ∑ x ∈ range 128, … = star0 TN * ((2 • ∏ k ∈ range 6, ∑ j ∈ range 2, (sgn (s / 2 ^ k) • N k) ^ j) * ∏ k ∈ range (DL d), sw (DS d k))
  trans (∏ k ∈ range 6, ∑ j ∈ range 2, (sgn (s / 2 ^ k) • N k) ^ j) * (∑ j ∈ range 2, PJ s j • sp 0 ^ j) * ∏ k ∈ range (DL d), sw (DS d k)
  --> ⊢ … = ((∏ k ∈ range 6, …) * ∑ j ∈ range 2, PJ s j • sp 0 ^ j) * ∏ k ∈ range (DL d), sw (DS d k)
  · rw [prod_radix, sum_mul_sum, sum_flat, sum_mul]
    --> ⊢ … = ∑ i ∈ range ((∏ l ∈ range 6, 2) * 2), (∏ k ∈ range 6, (sgn (s / 2 ^ k) • N k) ^ ((i / 2 / ∏ l ∈ range k, 2) % 2)) * PJ s (i % 2) • sp 0 ^ (i % 2) * ∏ k ∈ range (DL d), sw (DS d k)
    refine sum_congr (by simp) fun u _ => ?_
    --> u : ℕ;  x✝ : u ∈ range ((∏ l ∈ range 6, 2) * 2)
    --> ⊢ (CH s (u / 2) * PJ s (u % 2)) • ∏ k ∈ range (7 + DL d), sw (st2 d u k) = (∏ k ∈ range 6, (sgn (s / 2 ^ k) • N k) ^ ((u / 2 / ∏ l ∈ range k, 2) % 2)) * PJ s (u % 2) • sp 0 ^ (u % 2) * ∏ k ∈ range (DL d), sw (DS d k)
    have (u s : ℕ) : sw (u % 2 * s) = sw s ^ (u % 2) := by rcases u.mod_two_eq_zero_or_one with h | h <;> simp [h, sw]
    simp only [smul_pow, prod_smul, smul_mul_smul, prod_const, card_range, CH]
    --> ⊢ ((∏ k ∈ range 6, sgn (s / 2 ^ k) ^ (u / 2 / 2 ^ k % 2)) * PJ s (u % 2)) • … = ((∏ i ∈ range 6, sgn (s / 2 ^ i) ^ (u / 2 / 2 ^ i % 2)) * PJ s (u % 2)) • ((∏ i ∈ range 6, N i ^ (u / 2 / 2 ^ i % 2)) * sp 0 ^ (u % 2)) * ∏ k ∈ range (DL d), sw (DS d k)
    rw [smul_mul_assoc, prod_range_add]
    --> ⊢ … • ((∏ x ∈ range 7, sw (st2 d u x)) * ∏ x ∈ range (DL d), sw (st2 d u (7 + x))) = … • (… * sp 0 ^ (u % 2) * ∏ k ∈ range (DL d), sw (DS d k))
    simp [st2, prod_range_succ, this, N, xn, sw_zero]
  --> ⊢ ((∏ k ∈ range 6, …) * ∑ j ∈ range 2, PJ s j • sp 0 ^ j) * ∏ k ∈ range (DL d), sw (DS d k) = star0 TN * ((2 • ∏ k ∈ range 6, ∑ j ∈ range 2, (sgn (s / 2 ^ k) • N k) ^ j) * ∏ k ∈ range (DL d), sw (DS d k))
  have (k : ℕ) (hk : k < 6) : N k = sp (-(-1) ^ k • uv ⟨k / 2, by omega⟩) := sw_pk (xn k) _ (by clear * - hk; /-> k : ℕ;  hk : k < 6  ⊢ ∀ (a : Fin 3), xn k ↑a < 512 ∧ (-(-1) ^ k • uv ⟨k / 2, ⋯⟩) a = ↑(xn k ↑a) - 16 -/ interval_cases k <;> simp [Fin.forall_fin_succ, xn, uv])
  rw [← mul_assoc]; congr 1
  --> ⊢ … * ∑ j ∈ range 2, PJ s j • sp 0 ^ j = star0 TN * 2 • …
  ext σ
  --> σ : Cfg Site  ⊢ (… * ∑ j ∈ range 2, PJ s j • sp 0 ^ j) σ = (star0 TN * …) σ
  by_cases k : ∀ k < 6, sgn (s / 2 ^ k) = N k σ
  --> k : ∀ k < 6, sgn (s / 2 ^ k) = N k σ
  · rw [mul_smul_comm, ← smul_mul_assoc, mul_comm, Pi.mul_apply, Pi.mul_apply]; congr 1
    --> ⊢ (∑ j ∈ range 2, PJ s j • sp 0 ^ j) σ = (2 • star0 TN) σ
    simp (disch := omega) only [PJ, prod_range_succ, k, this]
    rcases sg_cases (σ 0) with e | e <;> simp [sum_range_succ, star0, Fin.prod_univ_three, sgn, TN, sp, e, pow_succ] <;> ring
  --> k : ¬∀ k < 6, sgn (s / 2 ^ k) = N k σ
  · simp only [not_forall] at k
    --> k : ∃ x, ∃ (_ : x < 6), ¬sgn (s / 2 ^ x) = N x σ
    obtain ⟨k, hk, e⟩ := k
    --> k : ℕ;  hk : k < 6;  e : ¬sgn (s / 2 ^ k) = N k σ
    simp only [Pi.mul_apply, Pi.smul_apply, Finset.prod_apply]
    --> ⊢ (∏ c ∈ range 6, (∑ j ∈ range 2, (sgn (s / 2 ^ c) • N c) ^ j) σ) * (∑ j ∈ range 2, PJ s j • sp 0 ^ j) σ = star0 TN σ * 2 • ∏ c ∈ range 6, (∑ j ∈ range 2, (sgn (s / 2 ^ c) • N c) ^ j) σ
    rw [prod_eq_zero (mem_range.2 hk)]; /-> ⊢ 0 * (∑ j ∈ range 2, PJ s j • sp 0 ^ j) σ = star0 TN σ * 2 • 0 -/ simp
    --> ⊢ (∑ j ∈ range 2, (sgn (s / 2 ^ k) • N k) ^ j) σ = 0
    have : N k σ * N k σ = 1 := congrFun (sw_sq _) σ
    simp [sum_range_succ]
    --> ⊢ 1 + sgn (s / 2 ^ k) * N k σ = 0
    unfold sgn at *; clear * - this e; /-> e : ¬(if s / 2 ^ k % 2 = 0 then 1 else -1) = N k σ  ⊢ 1 + (if s / 2 ^ k % 2 = 0 then 1 else -1) * N k σ = 0 -/ grind

def GF (ω : Obs Site →ₗ[ℝ] ℝ) (x : Site) := ω (sp 0 * sp x)
lemma dg_lt {n u} (h : u < n * n * n) (a) : dg n u a < n := by
  have : 0 < n := Nat.pos_of_lt_mul_left h
  unfold dg; split_ifs
  --> h✝ : a = 0  ⊢ u % n < n
  iterate 2 exact Nat.mod_lt _ this
  --> h✝¹ : ¬a = 0;  h✝ : ¬a = 1  ⊢ u / n / n < n
  simpa [Nat.div_lt_iff_lt_mul this]

def gw (j r : ℕ) : Obs Site := ∏ k ∈ range 3, sw (st3 j r k)

theorem local_cert (F : Facts) (h : St TN ω) {t} (ht : t < 6) : ∑ u ∈ range NQ, FC t u * GF ω (dg FD u ·) +
    (∑ c : Fin 3, FE t c * GF ω (uv c) + FE t 3 * ω (sp 0) + FE t 4) + ∑ j ∈ range (PAR 12), ∑ r ∈ range 4, FG t j r * ω (gw j r) ≤ RES t := by
  refine le_trans ?_ (engine F h t)
  --> ⊢ … ≤ ∑ p ∈ range NP, ω (tm t p)
  rw [NP, sum_range_add, sum_range_add]
  --> ⊢ … ≤ ∑ x ∈ range N1, ω (tm t x) + ∑ x ∈ range ND, ω (tm t (N1 + x)) + ∑ x ∈ range 6, ω (tm t (N1 + ND + x))
  refine le_add_of_nonneg_of_le (add_nonneg ?_ (sum_nonneg fun d hd => ?_)) (le_of_eq ?_)
  --> ⊢ 0 ≤ ∑ x ∈ range N1, ω (tm t x)
  · have : 0 ≤ ∑ b ∈ range NB, ∑ i ∈ range NO, ∑ j ∈ range NO, ∑ g ∈ range 4, ∑ c ∈ range 2, ω (if BT b = t then
        (if c = 1 then zc b 0 i j g else zc b 1 i j g - zc b 0 i j g) • Kr TN (axf b) c (Op b 0 i) (Op b g j) else 0) := by
      refine sum_nonneg fun b hb => ?_
      --> b : ℕ;  hb : b ∈ range NB
      --> ⊢ 0 ≤ ∑ i ∈ range NO, ∑ j ∈ range NO, ∑ g ∈ range 4, ∑ c ∈ range 2, ω (if BT b = t then (if c = 1 then zc b 0 i j g else zc b 1 i j g - zc b 0 i j g) • Kr TN (axf b) (↑c) (Op b 0 i) (Op b g j) else 0)
      rw [mem_range] at hb
      --> hb : b < NB
      split_ifs; swap; /-> h✝ : ¬BT b = t  ⊢ 0 ≤ ∑ x ∈ range NO, ∑ x ∈ range NO, ∑ x ∈ range 4, ∑ x ∈ range 2, ω 0 -/ simp
      --> h✝ : BT b = t
      --> ⊢ 0 ≤ ∑ x ∈ range NO, ∑ x_1 ∈ range NO, ∑ x_2 ∈ range 4, ∑ x_3 ∈ range 2, ω ((if x_3 = 1 then zc b 0 x x_1 x_2 else zc b 1 x x_1 x_2 - zc b 0 x x_1 x_2) • Kr TN (axf b) (↑x_3) (Op b 0 x) (Op b x_2 x_1))
      refine (add_nonneg (block_pos F h hb two_pos) (block_pos F h hb one_lt_two)).trans_eq ?_
      --> ⊢ ∑ i ∈ range NO, ∑ j ∈ range NO, ∑ g ∈ range 4, zc b 0 i j g * Sf TN ω (axf b) 0 (Op b 0 i) (Op b g j) + ∑ i ∈ range NO, ∑ j ∈ range NO, ∑ g ∈ range 4, zc b 1 i j g * Sf TN ω (axf b) 1 (Op b 0 i) (Op b g j) = …
      simp only [← sum_add_distrib]
      --> ⊢ ∑ x ∈ range NO, ∑ x_1 ∈ range NO, ∑ x_2 ∈ range 4, (zc b 0 x x_1 x_2 * Sf TN ω (axf b) 0 (Op b 0 x) (Op b x_2 x_1) + zc b 1 x x_1 x_2 * Sf TN ω (axf b) 1 (Op b 0 x) (Op b x_2 x_1)) = …
      congr! 3; simp [sum_range_succ, Sf]; /-> a✝² : x✝² ∈ range NO;  a✝¹ : x✝¹ ∈ range NO;  a✝ : x✝ ∈ range 4  ⊢ zc b 0 x✝² x✝¹ x✝ * (ω (Kr TN (axf b) 1 (Op b 0 x✝²) (Op b x✝ x✝¹)) - ω (Kr TN (axf b) 0 (Op b 0 x✝²) (Op b x✝ x✝¹))) + zc b 1 x✝² x✝¹ x✝ * ω (Kr TN (axf b) 0 (Op b 0 x✝²) (Op b x✝ x✝¹)) = (zc b 1 x✝² x✝¹ x✝ - zc b 0 x✝² x✝¹ x✝) * ω (Kr TN (axf b) 0 (Op b 0 x✝²) (Op b x✝ x✝¹)) + zc b 0 x✝² x✝¹ x✝ * ω (Kr TN (axf b) 1 (Op b 0 x✝²) (Op b x✝ x✝¹)) -/ ring
    iterate 4 rw [sum_flat] at this
    refine this.trans_eq (sum_congr rfl fun p hp => ?_)
    --> p : ℕ;  hp : p ∈ range N1  ⊢ (long)
    have hp : p < N1 := mem_range.1 hp
    have n0 : 0 < NO := Nat.pos_of_ne_zero fun e => by simp [N1, e] at hp
    simp only [tm, tag, cnt, co, word, wlen, st, hp, if_true]
    rw [Kr_eq F (by simpa [Nat.div_lt_iff_lt_mul, n0, N1] using hp)] <;> exact Nat.mod_lt _ (by omega)
  --> d : ℕ;  hd : d ∈ range ND  ⊢ 0 ≤ ω (tm t (N1 + d))
  · rw [tm]; split_ifs; swap; /-> h✝ : ¬tag (N1 + d) = t  ⊢ 0 ≤ ω 0 -/ simp
    --> h✝ : tag (N1 + d) = t  ⊢ 0 ≤ ω (∑ u ∈ range (cnt (N1 + d)), co (N1 + d) u • word (N1 + d) u)
    simpa [cnt, co, word, wlen, st, mem_range.1 hd] using (dlr_zero F h (mem_range.1 hd)).ge
  --> ⊢ (∑ u ∈ range NQ, FC t u * GF ω fun x => ↑(dg FD u ↑x)) + (∑ c, FE t ↑c * GF ω (uv c) + FE t 3 * ω (sp 0) + FE t 4) + ∑ j ∈ range (PAR 12), ∑ r ∈ range 4, FG t j r * ω (gw j r) = ∑ x ∈ range 6, ω (tm t (N1 + ND + x))
  have n (k) : ¬N1 + ND + k < N1 ∧ ¬N1 + ND + k < N1 + ND := by omega
  simp only [tm, tag, cnt, co, word, wlen, st, n, if_false, Nat.add_sub_cancel_left, ← map_sum, sum_ite_eq', mem_range, ht, if_true]
  --> ⊢ … = ω (∑ x ∈ range (NQ + 5 + PAR 12 * 4), (if x < NQ then FC t x else if NQ + 5 ≤ x then FG t ((x - (NQ + 5)) / 4) ((x - (NQ + 5)) % 4) else FE t (x - NQ)) • ∏ x_1 ∈ range 3, sw (if NQ + 5 ≤ x then st3 ((x - (NQ + 5)) / 4) ((x - (NQ + 5)) % 4) x_1 else if x_1 = 0 then pk (xo x 0) (xo x 1) (xo x 2) else if x = NQ + 3 ∨ x_1 = 2 then 0 else pk 16 16 16))
  rw [map_sum, sum_range_add, sum_range_add, sum_flat]
  have z : sw 0 = 1 := rfl
  congr 1; swap; simp [gw, show ∀ x, ¬NQ + 5 + x < NQ by omega]
  congr 1
  --> ⊢ … = ∑ x ∈ range NQ, ω (… • …)
  · refine sum_congr rfl fun u hu => ?_
    --> u : ℕ;  hu : u ∈ range NQ
    --> ⊢ (FC t u * GF ω fun x => ↑(dg FD u ↑x)) = ω ((if u < NQ then FC t u else if NQ + 5 ≤ u then FG t ((u - (NQ + 5)) / 4) ((u - (NQ + 5)) % 4) else FE t (u - NQ)) • ∏ x ∈ range 3, sw (if NQ + 5 ≤ u then st3 ((u - (NQ + 5)) / 4) ((u - (NQ + 5)) % 4) x else if x = 0 then pk (xo u 0) (xo u 1) (xo u 2) else if u = NQ + 3 ∨ x = 2 then 0 else pk 16 16 16))
    rw [mem_range] at hu
    --> hu : u < NQ
    have := sw_pk (xo u) (dg FD u ·) fun a => by have := dg_lt hu a; have := F.2.2.2.2.2.1.1; simp [xo, hu]; /-> a : Fin 3;  this✝ : dg FD u ↑a < FD;  this : FD < 64  ⊢ 16 + dg FD u ↑a < 512 -/ omega
    --> this : sw (pk (xo u 0) (xo u 1) (xo u 2)) = sp fun x => ↑(dg FD u ↑x)
    simp [prod_range_succ, this, GF, hu, show u ≠ NQ + 3 ∧ ¬NQ + 5 ≤ u by omega, sw_zero, z, mul_comm]
  --> ⊢ … + FE t 4 = ∑ x ∈ range 5, ω ((if NQ + x < NQ then FC t (NQ + x) else if NQ + 5 ≤ NQ + x then FG t ((NQ + x - (NQ + 5)) / 4) ((NQ + x - (NQ + 5)) % 4) else FE t (NQ + x - NQ)) • ∏ x_1 ∈ range 3, sw (if NQ + 5 ≤ NQ + x then st3 ((NQ + x - (NQ + 5)) / 4) ((NQ + x - (NQ + 5)) % 4) x_1 else if x_1 = 0 then pk (xo (NQ + x) 0) (xo (NQ + x) 1) (xo (NQ + x) 2) else if NQ + x = NQ + 3 ∨ x_1 = 2 then 0 else pk 16 16 16))
  · have (k : ℕ) := sw_pk (xo (NQ + k)) (if h : k < 3 then uv ⟨k, h⟩ else 0) fun a => by
      --> k : ℕ;  a : Fin 3
      --> ⊢ xo (NQ + k) ↑a < 512 ∧ (if h : k < 3 then uv ⟨k, h⟩ else 0) a = ↑(xo (NQ + k) ↑a) - 16
      split_ifs <;> simp [xo, uv_apply, Fin.ext_iff] <;> grind
    --> this : ∀ (k : ℕ), sw (pk (xo (NQ + k) 0) (xo (NQ + k) 1) (xo (NQ + k) 2)) = sp (if h : k < 3 then uv ⟨k, h⟩ else 0)
    have k := this 0
    --> k : sw (pk (xo (NQ + 0) 0) (xo (NQ + 0) 1) (xo (NQ + 0) 2)) = sp (if h : 0 < 3 then uv ⟨0, h⟩ else 0)
    rw [add_zero] at k
    --> k : sw (pk (xo NQ 0) (xo NQ 1) (xo NQ 2)) = sp (if h : 0 < 3 then uv ⟨0, h⟩ else 0)
    simp [sum_range_succ, prod_range_succ, this, k, sw_zero, Fin.sum_univ_three, GF, h.one, z, mul_comm]

lemma TN_adm (F : Facts) : Adm TN := fun i => by have := F.2.2.1.2.2.2.2.2.2.2.2 i i.2; /-> this : 1 ≤ AA ↑i ∧ 0 < TH ↑i ∧ TH ↑i < 1 ∧ CT ↑i < 8  ⊢ 0 < TN i ∧ TN i < 1 -/ tauto

end
end Is

end

section -- S.DCT


/-! Double currents, the Simon-Lieb inequality, and a differential inequality for the magnetisation. -/
namespace Is
noncomputable section
open Finset hiding box
open Problem Function Filter Topology
set_option maxHeartbeats 300000
variable {V E : Type} [Fintype V] [DecidableEq V] [Fintype E] [DecidableEq E] (G : E → V × V) (t : E → ℝ)

def ep (e : E) (b : Bool) := if b then (G e).1 else (G e).2
lemma bond_ep (e b) : bond G e = sp (ep G e b) * sp (ep G e !b) := by cases b <;> simp [ep, bond, mul_comm]

def cl (ω : Cfg E) (a : V) : Finset V := {x | ∀ τ : Cfg V, (∀ e, ω e = 1 → τ (G e).1 = τ (G e).2) → τ a = τ x}
def aA (e : E) (u : ℤˣ) : Obs V := if u = 1 then (2 * t e) • (t e • 1 + bond G e) else (2 * (1 - t e ^ 2)) • 1
def aB (e : E) (u : ℤˣ) : Obs V := if u = 1 then 1 + bond G e else 1
def nu (U : Finset E) (F H : Obs V) : Obs E := fun ω => avg (F * ∏ e ∈ U, aA G t e (ω e)) * avg (H * ∏ e ∈ U, aB G e (ω e))
def NC (a C F H) := avg fun ω => if cl G ω a = C then nu G t univ F H ω else 0
def Mult (H : Obs V) := ∀ σ τ, H (σ * τ) = H σ * H τ
lemma mult_one : Mult (1 : Obs V) := by simp [Mult]
lemma mult_two (x y : V) : Mult (sp x * sp y) := fun _ _ => by simp [sp]; /-> ⊢ sg (x✝¹ x) * sg (x✝ x) * (sg (x✝¹ y) * sg (x✝ y)) = sg (x✝¹ x) * sg (x✝¹ y) * (sg (x✝ x) * sg (x✝ y)) -/ ring

lemma mem_cl {ω a x} : x ∈ cl G ω a ↔ ∀ τ : Cfg V, (∀ e, ω e = 1 → τ (G e).1 = τ (G e).2) → τ a = τ x := by simp [cl]
lemma cl_eq {ω a x} : x ∈ cl G ω a ↔ cl G ω a = cl G ω x := by
  refine ⟨fun h => ?_, fun h => by simp [h, mem_cl]⟩
  --> h : x ∈ cl G ω a  ⊢ cl G ω a = cl G ω x
  ext; simp only [mem_cl] at *; /-> h : ∀ (τ : Cfg V), (∀ (e : E), ω e = 1 → τ (G e).1 = τ (G e).2) → τ a = τ x  ⊢ (∀ (τ : Cfg V), (∀ (e : E), ω e = 1 → τ (G e).1 = τ (G e).2) → τ a = τ a✝) ↔ ∀ (τ : Cfg V), (∀ (e : E), ω e = 1 → τ (G e).1 = τ (G e).2) → τ x = τ a✝ -/ exact forall₂_congr fun τ k => by rw [h τ k]
lemma cl_edge {ω : Cfg E} (a) {e} (h : ω e = 1) : (G e).1 ∈ cl G ω a ↔ (G e).2 ∈ cl G ω a := by
  rw [cl_eq, cl_eq, (cl_eq G).1 ((mem_cl G).2 fun _ k => k e h)]
lemma cl_loc {ω ω' : Cfg E} {a C} (h : ∀ e, (G e).1 ∈ C ∨ (G e).2 ∈ C → ω e = ω' e) (k : cl G ω a = C) : cl G ω' a = C := by
  have h1 (e) (h : ω e = 1) := k ▸ cl_edge G a h
  --> h1 : ∀ (e : E), ω e = 1 → ((G e).1 ∈ C ↔ (G e).2 ∈ C)
  have h2 : a ∈ C := k ▸ (cl_eq G).2 rfl
  ext x; rw [mem_cl]
  --> x : V  ⊢ (∀ (τ : Cfg V), (∀ (e : E), ω' e = 1 → τ (G e).1 = τ (G e).2) → τ a = τ x) ↔ x ∈ C
  refine ⟨fun m => ?_, fun m τ hτ => ?_⟩
  --> m : ∀ (τ : Cfg V), (∀ (e : E), ω' e = 1 → τ (G e).1 = τ (G e).2) → τ a = τ x  ⊢ x ∈ C
  · simpa [h2] using (m (fun x => if x ∈ C then 1 else -1) fun e => by clear m; grind).symm
  --> m : x ∈ C;  τ : Cfg V;  hτ : ∀ (e : E), ω' e = 1 → τ (G e).1 = τ (G e).2  ⊢ τ a = τ x
  · have := (mem_cl G).1 (k ▸ m) (fun x => if x ∈ C then τ x else 1) fun e => by grind
    --> this : (if a ∈ C then τ a else 1) = if x ∈ C then τ x else 1
    rwa [if_pos h2, if_pos m] at this

lemma avg_prod (U : Finset E) (f : E → ℤˣ → ℝ) : (avg fun ω => ∏ e ∈ U, f e (ω e)) = ∏ e ∈ U, (f e 1 + f e (-1)) / 2 := by
  induction U using Finset.cons_induction with
  --> ⊢ (avg fun ω => ∏ e ∈ ∅, f e (ω e)) = ∏ e ∈ ∅, (f e 1 + f e (-1)) / 2
  | empty => simp
  | cons a U h ih =>
    --> a : E;  h : a ∉ U;  ih : (avg fun ω => ∏ e ∈ U, f e (ω e)) = ∏ e ∈ U, (f e 1 + f e (-1)) / 2
    --> ⊢ (avg fun ω => ∏ e ∈ cons a U h, f e (ω e)) = ∏ e ∈ cons a U h, (f e 1 + f e (-1)) / 2
    rw [prod_cons, ← ih]
    --> ⊢ (avg fun ω => ∏ e ∈ cons a U h, f e (ω e)) = (f a 1 + f a (-1)) / 2 * avg fun ω => ∏ e ∈ U, f e (ω e)
    convert avg_indep (s := {a}) (F := ((f a 1 + f a (-1)) / 2) • 1 + ((f a 1 - f a (-1)) / 2) • sp a) (H := fun ω => ∏ e ∈ U, f e (ω e))
      (fun _ _ e => by simp [sp, e]) fun _ _ e => prod_congr rfl fun x hx => by rw [e x (by grind)] using 2
    --> ⊢ (fun ω => ∏ e ∈ cons a U h, f e (ω e)) = (((f a 1 + f a (-1)) / 2) • 1 + ((f a 1 - f a (-1)) / 2) • sp a) * fun ω => ∏ e ∈ U, f e (ω e)
    · ext ω; rw [prod_cons]; congr 1; /-> ω : Cfg E  ⊢ f a (ω a) = (((f a 1 + f a (-1)) / 2) • 1 + ((f a 1 - f a (-1)) / 2) • sp a) ω -/ rcases Int.units_eq_one_or (ω a) with k | k <;> simp [sp, k] <;> ring
    --> ⊢ (f a 1 + f a (-1)) / 2 = avg (((f a 1 + f a (-1)) / 2) • 1 + ((f a 1 - f a (-1)) / 2) • sp a)
    · simp

lemma avg_nu (U F) {H} (h : Mult H) : avg (nu G t U (F * H) H) =
    avg (F * ∏ e ∈ U, (1 + t e • bond G e)) * avg (H * ∏ e ∈ U, (1 + t e • bond G e)) := by
  trans avg fun σ => avg fun τ => F σ * H (σ * τ) * avg fun ω => ∏ e ∈ U, aA G t e (ω e) σ * aB G e (ω e) τ
  --> ⊢ avg (nu G t U (F * H) H) = avg fun σ => avg fun τ => F σ * H (σ * τ) * avg fun ω => ∏ e ∈ U, aA G t e (ω e) σ * aB G e (ω e) τ
  · simp only [avg_def, nu, h _ _, prod_mul_distrib, mul_sum, sum_mul]
    --> ⊢ ∑ x, ∑ x_1, ∑ i, nrm E * (nrm V * (F * H * ∏ e ∈ U, aA G t e (x e)) i * (nrm V * (H * ∏ e ∈ U, aB G e (x e)) x_1)) = ∑ x, ∑ x_1, ∑ i, nrm V * (nrm V * (F x * (H x * H x_1) * (nrm E * ((∏ x_2 ∈ U, aA G t x_2 (i x_2) x) * ∏ x ∈ U, aB G x (i x) x_1))))
    rw [sum_comm_cycle]; congr! 1; rw [sum_comm]; congr! 2; simp; /-> x✝² : Cfg V;  a✝² : x✝² ∈ univ;  x✝¹ : Cfg V;  a✝¹ : x✝¹ ∈ univ;  x✝ : Cfg E;  a✝ : x✝ ∈ univ  ⊢ nrm E * (nrm V * (F x✝² * H x✝² * ∏ c ∈ U, aA G t c (x✝ c) x✝²) * (nrm V * (H x✝¹ * ∏ c ∈ U, aB G c (x✝ c) x✝¹))) = nrm V * (nrm V * (F x✝² * (H x✝² * H x✝¹) * (nrm E * ((∏ c ∈ U, aA G t c (x✝ c) x✝²) * ∏ c ∈ U, aB G c (x✝ c) x✝¹)))) -/ ring
  --> ⊢ (avg fun σ => avg fun τ => F σ * H (σ * τ) * avg fun ω => ∏ e ∈ U, aA G t e (ω e) σ * aB G e (ω e) τ) = …
  have (σ τ : _) : (avg fun ω => ∏ e ∈ U, aA G t e (ω e) σ * aB G e (ω e) τ) = ∏ e ∈ U, (1 + t e * bond G e σ) * (1 + t e * bond G e (σ * τ)) :=
    (avg_prod U fun e u => aA G t e u σ * aB G e u τ).trans (prod_congr rfl fun e _ => by
      --> σ τ : Cfg V;  e : E;  x✝ : e ∈ U
      --> ⊢ (aA G t e 1 σ * aB G e 1 τ + aA G t e (-1) σ * aB G e (-1) τ) / 2 = (1 + t e * bond G e σ) * (1 + t e * bond G e (σ * τ))
      rcases bond_cases G e σ with k | k <;> simp [aA, aB, bond_mul, k] <;> ring)
  rw [avg_def, avg_def (F * _), mul_assoc, sum_mul]; congr! 2 with σ
  --> σ : Cfg V;  a✝ : σ ∈ univ  ⊢ (avg …) = (F * ∏ e ∈ U, (1 + t e • bond G e)) σ * …
  rw [← avg_shift σ (H * _)]; simp only [this]; simp [avg_def, mul_sum, prod_mul_distrib, mul_comm σ]; congr! 1; /-> a✝ : x✝ ∈ univ  ⊢ nrm V * (F σ * H (x✝ * σ) * ((∏ x ∈ U, (1 + t x * bond G x σ)) * ∏ x ∈ U, (1 + t x * bond G x (x✝ * σ)))) = (F σ * ∏ x ∈ U, (1 + t x * bond G x σ)) * (nrm V * (H (x✝ * σ) * ∏ x ∈ U, (1 + t x * bond G x (x✝ * σ)))) -/ ring

lemma nu_switch (F x y ω) : nu G t univ F (sp x * sp y) ω = if y ∈ cl G ω x then nu G t univ F 1 ω else 0 := by
  unfold nu; split_ifs with k <;> rw [mem_cl] at k
  --> k : ∀ (τ : Cfg V), (∀ (e : E), ω e = 1 → τ (G e).1 = τ (G e).2) → τ x = τ y
  --> ⊢ avg (F * ∏ e, aA G t e (ω e)) * avg (sp x * sp y * ∏ e, aB G e (ω e)) = avg (F * ∏ e, aA G t e (ω e)) * avg (1 * ∏ e, aB G e (ω e))
  · congr 2; ext τ
    --> τ : Cfg V  ⊢ (sp x * sp y * ∏ e, aB G e (ω e)) τ = (1 * ∏ e, aB G e (ω e)) τ
    refine mul_eq_mul_right_iff.2 (or_iff_not_imp_right.2 fun m => ?_)
    --> m : ¬(∏ e, aB G e (ω e)) τ = 0  ⊢ (sp x * sp y) τ = 1 τ
    rw [Finset.prod_apply] at m
    --> m : ¬∏ c, aB G c (ω c) τ = 0
    have := k τ fun e he => by
      --> e : E;  he : ω e = 1  ⊢ τ (G e).1 = τ (G e).2
      have := prod_ne_zero_iff.1 m e (mem_univ _)
      --> this : aB G e (ω e) τ ≠ 0
      contrapose! this; /-> this : τ (G e).1 ≠ τ (G e).2  ⊢ aB G e (ω e) τ = 0 -/ simp [aB, he, bond, sp, Int.units_ne_iff_eq_neg.1 this]
    --> this : τ x = τ y
    simp [sp, this]
  --> k : ¬∀ (τ : Cfg V), (∀ (e : E), ω e = 1 → τ (G e).1 = τ (G e).2) → τ x = τ y
  --> ⊢ avg (F * ∏ e, aA G t e (ω e)) * avg (sp x * sp y * ∏ e, aB G e (ω e)) = 0
  push Not at k
  --> k : ∃ τ, (∀ (e : E), ω e = 1 → τ (G e).1 = τ (G e).2) ∧ τ x ≠ τ y
  obtain ⟨τ, a, b⟩ := k
  --> τ : Cfg V;  a : ∀ (e : E), ω e = 1 → τ (G e).1 = τ (G e).2;  b : τ x ≠ τ y
  refine mul_eq_zero_of_right _ (avg_odd τ fun σ => ?_)
  --> σ : Cfg V  ⊢ (sp x * sp y * ∏ e, aB G e (ω e)) (σ * τ) = -(sp x * sp y * ∏ e, aB G e (ω e)) σ
  have (e : E) : aB G e (ω e) (σ * τ) = aB G e (ω e) σ := by
    unfold aB; split_ifs with k <;> simp [bond_mul]; /-> k : ω e = 1  ⊢ bond G e σ * bond G e τ = bond G e σ -/ simp [bond, sp, a e k]
  simp [this, mult_two x y σ τ, -Pi.mul_apply, Pi.mul_apply _ (∏ _, _), show (sp x * sp y) τ = -1 by simp [sp, Int.units_ne_iff_eq_neg.1 b]]

lemma sum_NC (a F H) (P : Finset V → Prop) [DecidablePred P] :
    ∑ C, (if P C then NC G t a C F H else 0) = ∑ ω, if P (cl G ω a) then nrm E * nu G t univ F H ω else 0 := by
  rw [← sum_filter]; simp only [NC, avg_def, mul_sum]; rw [sum_comm]; /-> ⊢ (∑ y, ∑ x with P x, nrm E * if cl G y a = x then nu G t univ F H y else 0) = … -/ simp

def cov (H F : Obs V) := EE G t (F * H) - EE G t F * EE G t H
lemma ZZ_rm (e F) : ZZ G t F = ZZ G (update t e 0) F + t e * ZZ G (update t e 0) (bond G e * F) := by
  simp only [ZZ_def, ← smul_eq_mul (t e), ← map_smul, ← map_add, wt, Fintype.prod_eq_mul_prod_compl e]
  --> ⊢ avg (F * ((1 + t e • bond G e) * ∏ e ∈ {e}ᶜ, (1 + t e • bond G e))) = avg (F * ((1 + update t e 0 e • bond G e) * ∏ e_1 ∈ {e}ᶜ, (1 + update t e 0 e_1 • bond G e_1)) + t e • (bond G e * F * ((1 + update t e 0 e • bond G e) * ∏ e_1 ∈ {e}ᶜ, (1 + update t e 0 e_1 • bond G e_1))))
  rw [prod_congr rfl (f := fun f => 1 + update t e 0 f • bond G f) fun f h => by rw [update_of_ne (by simpa using h)]]
  --> ⊢ … = avg (F * ((1 + update t e 0 e • bond G e) * ∏ f ∈ {e}ᶜ, (1 + t f • bond G f)) + t e • (bond G e * F * ((1 + update t e 0 e • bond G e) * ∏ f ∈ {e}ᶜ, (1 + t f • bond G f))))
  congr 1; simp [Algebra.smul_def]; /-> ⊢ F * ((1 + (algebraMap ℝ (Cfg V → ℝ)) (t e) * bond G e) * ∏ x ∈ {e}ᶜ, (1 + (algebraMap ℝ (Cfg V → ℝ)) (t x) * bond G x)) = F * ∏ x ∈ {e}ᶜ, (1 + (algebraMap ℝ (Cfg V → ℝ)) (t x) * bond G x) + (algebraMap ℝ (Cfg V → ℝ)) (t e) * (bond G e * F * ∏ x ∈ {e}ᶜ, (1 + (algebraMap ℝ (Cfg V → ℝ)) (t x) * bond G x)) -/ ring
lemma ZZ_rm' (e b F) : ZZ G t (sp (ep G e b) * F) = ZZ G (update t e 0) (sp (ep G e b) * F) + t e * ZZ G (update t e 0) (sp (ep G e !b) * F) := by
  rw [ZZ_rm G t e, bond_ep G e b, mul_mul_mul_comm, sp_sq, one_mul]

variable {t} (ht : Ferro t)
include ht

lemma nu_pos {F} (h : PD F) (ω) : 0 ≤ nu G t univ F 1 ω := by
  refine mul_nonneg (h.mul (.prod fun e _ => ?_)).avg_nonneg (PD.one.mul (.prod fun e _ => ?_)).avg_nonneg <;>
    obtain ⟨a, b⟩ := ht e <;> simp only [aA, aB] <;> split_ifs
  --> e : E;  x✝ : e ∈ univ;  a : 0 ≤ t e;  b : t e < 1;  h✝ : ω e = 1
  --> ⊢ PD ((2 * t e) • (t e • 1 + bond G e))
  exacts [.smul (.add (.smul .one a) (.two ..)) (by linarith), .smul .one (by nlinarith), .add .one (.two ..), .one]
lemma NC_pos (a C) {F} (h : PD F) : 0 ≤ NC G t a C F 1 := avg_nonneg fun ω => ite_nonneg (nu_pos G ht h ω) le_rfl

lemma cov_nu (F o g) : ZZ G t 1 ^ 2 * cov G t (sp o * sp g) F = ∑ ω, if g ∉ cl G ω o then nrm E * nu G t univ (F * (sp o * sp g)) 1 ω else 0 := by
  trans avg (nu G t univ (F * (sp o * sp g) * 1) 1 - nu G t univ (F * (sp o * sp g)) (sp o * sp g))
  --> ⊢ … = avg (nu G t univ (F * (sp o * sp g) * 1) 1 - nu G t univ (F * (sp o * sp g)) (sp o * sp g))
  · have := ZZ_pos G ht
    --> this : 0 < (ZZ G t) 1
    rw [map_sub, avg_nu _ _ _ _ mult_one, avg_nu _ _ _ _ (mult_two _ _), ← wt]
    --> ⊢ … = avg (F * (sp o * sp g) * wt G t) * avg (1 * wt G t) - avg (F * wt G t) * avg (sp o * sp g * wt G t)
    simp only [← ZZ_def, cov, EE_def]; /-> ⊢ (ZZ G t) 1 ^ 2 * ((ZZ G t) (F * (sp o * sp g)) / (ZZ G t) 1 - (ZZ G t) F / (ZZ G t) 1 * ((ZZ G t) (sp o * sp g) / (ZZ G t) 1)) = (ZZ G t) (F * (sp o * sp g)) * (ZZ G t) 1 - (ZZ G t) F * (ZZ G t) (sp o * sp g) -/ field_simp
  --> ⊢ avg (nu G t univ (F * (sp o * sp g) * 1) 1 - nu G t univ (F * (sp o * sp g)) (sp o * sp g)) = …
  rw [avg_def, mul_sum]; congr! 1; rw [Pi.sub_apply, nu_switch]; /-> x✝ : Cfg E;  a✝ : x✝ ∈ univ  ⊢ nrm E * (nu G t univ (F * (sp o * sp g) * 1) 1 x✝ - if g ∈ cl G x✝ o then nu G t univ (F * (sp o * sp g)) 1 x✝ else 0) = if g ∉ cl G x✝ o then nrm E * nu G t univ (F * (sp o * sp g)) 1 x✝ else 0 -/ split_ifs <;> simp

lemma NC_cut (a) {C : Finset V} {F K H} (hF : F ∈ Dep ↑C) (hK : K ∈ Dep (↑C)ᶜ) (hH : H ∈ Dep (↑C)ᶜ) (m : Mult H) :
    NC G t a C (F * (K * H)) H = NC G t a C F 1 * (EE G (cut G t C) K * EE G (cut G t C) H) := by
  let U : Finset E := {e | (G e).1 ∈ C ∨ (G e).2 ∈ C}
  have d (U : Finset E) (F H) : nu G t U F H ∈ Dep ↑U := fun _ _ e => by unfold nu; /-> hF : F✝ ∈ Dep ↑C;  hH : H✝ ∈ Dep (↑C)ᶜ;  m : Mult H✝;  x✝¹ x✝ : Cfg E;  e : ∀ x ∈ ↑U, x✝¹ x = x✝ x  ⊢ avg (F * ∏ e ∈ U, aA G t e (x✝¹ e)) * avg (H * ∏ e ∈ U, aB G e (x✝¹ e)) = avg (F * ∏ e ∈ U, aA G t e (x✝ e)) * avg (H * ∏ e ∈ U, aB G e (x✝ e)) -/ congr! 5 <;> exact e _ ‹_›
  have {K H} (hK : K ∈ Dep (↑C)ᶜ) (hH : H ∈ Dep (↑C)ᶜ) (m : Mult H) : NC G t a C (F * (K * H)) H =
      (avg fun ω => if cl G ω a = C then nu G t U F 1 ω else 0) * (ZZ G (cut G t C) K * ZZ G (cut G t C) H) := by
    have : ∏ e ∈ Uᶜ, (1 + t e • bond G e) = wt G (cut G t C) := by
      refine prod_subset_one_on_sdiff (subset_univ _) (fun e he => ?_) fun e he => ?_
      --> e : E;  he : e ∈ univ \ Uᶜ  ⊢ 1 + cut G t C e • bond G e = 1
      · rw [cut, if_pos (by grind [mem_compl])]; /-> ⊢ 1 + 0 • bond G e = 1 -/ simp
      --> e : E;  he : e ∈ Uᶜ  ⊢ 1 + t e • bond G e = 1 + cut G t C e • bond G e
      · rw [cut, if_neg (by grind [mem_compl])]
    rw [ZZ_def, ZZ_def, ← this, ← avg_nu _ _ _ _ m, ← avg_indep (s := U) _ (coe_compl U ▸ d _ _ _), NC]; swap
    --> ⊢ (fun ω => if cl G ω a = C then nu G t U F 1 ω else 0) ∈ Dep ↑U
    · exact fun σ τ e => if_congr ⟨cl_loc G fun f k => e f (by simpa [U]), cl_loc G fun f k => (e f (by simpa [U])).symm⟩ (d _ _ _ _ _ e) rfl
    --> ⊢ (avg fun ω => if cl G ω a = C then nu G t univ (F * (K * H)) H ω else 0) = avg ((fun ω => …) * nu G t Uᶜ (K * H) H)
    congr 1; ext ω; rw [Pi.mul_apply, ite_zero_mul]
    --> ω : Cfg E
    --> ⊢ (if cl G ω a = C then nu G t univ (F * (K * H)) H ω else 0) = if cl G ω a = C then nu G t U F 1 ω * nu G t Uᶜ (K * H) H ω else 0
    refine ite_congr rfl (fun k => ?_) (by simp)
    --> k : cl G ω a = C  ⊢ nu G t univ (F * (K * H)) H ω = nu G t U F 1 ω * nu G t Uᶜ (K * H) H ω
    have (A : E → ℤˣ → Obs V) (h : ∀ e u σ τ, (u = 1 → bond G e σ = bond G e τ) → A e u σ = A e u τ) {F H} (hF : F ∈ Dep ↑C) (hH : H ∈ Dep (↑C)ᶜ) :
        avg (F * ∏ e ∈ U, A e (ω e)) * avg (H * ∏ e ∈ Uᶜ, A e (ω e)) = avg (F * H * ∏ e, A e (ω e)) := by
      rw [← avg_indep (mul_mem hF (prod_mem _)) (mul_mem hH (prod_mem _)), mul_mul_mul_comm, prod_mul_prod_compl]
      --> ⊢ ∀ c ∈ U, A c (ω c) ∈ Dep ↑C
      all_goals
        refine fun e he σ τ m => h _ _ _ _ fun o => ?_
        have := k ▸ cl_edge G a o
        simp [U, this] at he; simp [bond, sp, m, he, this]
    rw [nu, nu, nu, mul_mul_mul_comm, this _ _ hF (mul_mem hK hH), this _ _ (one_mem _) hH, one_mul]
    --> ⊢ ∀ (e : E) (u : ℤˣ) (σ τ : Cfg V), (u = 1 → bond G e σ = bond G e τ) → aB G e u σ = aB G e u τ
    all_goals intro e u; by_cases k : u = 1 <;> simp +contextual [aA, aB, k]
  have k := this (one_mem _) (one_mem _) mult_one
  --> k : NC G t a C (F * (1 * 1)) 1 = (avg fun ω => if cl G ω a = C then nu G t U F 1 ω else 0) * ((ZZ G (cut G t C)) 1 * (ZZ G (cut G t C)) 1)
  have z := ZZ_pos G (ht.cut G C)
  --> z : 0 < (ZZ G (cut G t C)) 1
  simp only [mul_one] at k
  --> k : NC G t a C F 1 = …
  rw [this hK hH m, k, EE_def, EE_def]; /-> ⊢ (avg fun ω => if cl G ω a = C then nu G t U F 1 ω else 0) * ((ZZ G (cut G t C)) K * (ZZ G (cut G t C)) H) = (avg fun ω => if cl G ω a = C then nu G t U F 1 ω else 0) * ((ZZ G (cut G t C)) 1 * (ZZ G (cut G t C)) 1) * ((ZZ G (cut G t C)) K / (ZZ G (cut G t C)) 1 * ((ZZ G (cut G t C)) H / (ZZ G (cut G t C)) 1)) -/ field_simp

lemma NC_cut1 (a) {C : Finset V} {F K} (hF : F ∈ Dep ↑C) (hK : K ∈ Dep (↑C)ᶜ) : NC G t a C (F * K) 1 = NC G t a C F 1 * EE G (cut G t C) K := by
  simpa [EE_one G (ht.cut G C)] using NC_cut G ht a hF hK (one_mem _) mult_one

lemma NC_two (g x) {D o} (h : o ∉ D) : NC G t g D 1 1 * EE G (cut G t D) (sp o * sp x) = NC G t g D (sp o * sp x) 1 := by
  by_cases k : x ∈ D
  --> k : x ∈ D
  · rw [EE_iso G t h k, mul_comm (sp o), NC_cut1 G ht g (sp_dep k) (sp_dep h)]; /-> ⊢ NC G t g D 1 1 * 0 = NC G t g D (sp x) 1 * (EE G (cut G t D)) (sp o) -/ simp
  --> k : x ∉ D
  · rw [← NC_cut1 G ht g (one_mem _) (mul_mem (sp_dep (by simpa)) (sp_dep (by simpa))), one_mul]

lemma dct_a (o g x) : ∑ D with o ∉ D, NC G t g D 1 1 * EE G (cut G t D) (sp o * sp x) = ZZ G t 1 ^ 2 * cov G t (sp o * sp g) (sp x * sp g) := by
  simp +contextual only [sum_filter, NC_two G ht, not_false_eq_true]
  --> ⊢ (∑ x_1, if o ∉ x_1 then NC G t g x_1 (sp o * sp x) 1 else 0) = …
  rw [sum_NC, cov_nu G ht, mul_mul_mul_comm]; /-> ⊢ (∑ ω, if o ∉ cl G ω g then nrm E * nu G t univ (sp o * sp x) 1 ω else 0) = ∑ ω, if g ∉ cl G ω o then nrm E * nu G t univ (sp x * sp o * (sp g * sp g)) 1 ω else 0 -/ simp [cl_eq, eq_comm, mul_comm]

lemma dct_b (o g e) {μ} (h : ∀ b C, ep G e b ∈ C → EE G (cut G t C) (sp (ep G e !b) * sp g) ≤ μ) :
    ∑ b, ∑ D, (if o ∉ D ∧ ep G e (!b) ∈ D then NC G t g D (sp o * sp (ep G e b)) 1 else 0) ≤ μ * (ZZ G t 1 ^ 2 * cov G t (sp o * sp g) (bond G e)) := by
  trans ∑ b, μ * ∑ C, if o ∈ C ∧ g ∉ C ∧ ep G e (!b) ∉ C ∧ ep G e b ∈ C then NC G t o C (bond G e * (sp o * sp g)) 1 else 0
  --> ⊢ … ≤ ∑ b, μ * ∑ C, if o ∈ C ∧ g ∉ C ∧ (ep G e !b) ∉ C ∧ ep G e b ∈ C then NC G t o C (bond G e * (sp o * sp g)) 1 else 0
  · refine sum_le_sum fun b _ => ?_
    --> b : Bool;  x✝ : b ∈ univ
    --> ⊢ (∑ D, if o ∉ D ∧ (ep G e !b) ∈ D then NC G t g D (sp o * sp (ep G e b)) 1 else 0) ≤ μ * ∑ C, if o ∈ C ∧ g ∉ C ∧ (ep G e !b) ∉ C ∧ ep G e b ∈ C then NC G t o C (bond G e * (sp o * sp g)) 1 else 0
    have h := h b
    --> h : ∀ (C : Finset V), ep G e b ∈ C → (EE G (cut G t C)) (sp (ep G e !b) * sp g) ≤ μ
    rw [bond_ep G e b]
    --> ⊢ … ≤ μ * ∑ C, if … then NC G t o C (sp (ep G e b) * sp (ep G e !b) * (sp o * sp g)) 1 else 0
    generalize ep G e b = x, ep G e (!b) = y at *
    --> x y : V;  h : ∀ (C : Finset V), x ∈ C → (EE G (cut G t C)) (sp y * sp g) ≤ μ
    --> ⊢ (∑ D, if o ∉ D ∧ y ∈ D then NC G t g D (sp o * sp x) 1 else 0) ≤ μ * ∑ C, if o ∈ C ∧ g ∉ C ∧ y ∉ C ∧ x ∈ C then NC G t o C (sp x * sp y * (sp o * sp g)) 1 else 0
    trans ∑ C, if o ∈ C ∧ g ∉ C ∧ y ∉ C then NC G t o C (sp o * sp x) (sp y * sp g) else 0
    --> ⊢ … ≤ ∑ C, if o ∈ C ∧ g ∉ C ∧ y ∉ C then NC G t o C (sp o * sp x) (sp y * sp g) else 0
    · rw [sum_NC, sum_NC]; refine sum_le_sum fun ω _ => le_of_eq ?_; simp only [nu_switch, cl_eq]; clear * -; /-> ω : Cfg E  ⊢ (if ¬cl G ω g = cl G ω o ∧ cl G ω g = cl G ω y then nrm E * nu G t univ (sp o * sp x) 1 ω else 0) = if True ∧ ¬cl G ω o = cl G ω g ∧ ¬cl G ω o = cl G ω y then nrm E * if cl G ω y = cl G ω g then nu G t univ (sp o * sp x) 1 ω else 0 else 0 -/ grind
    --> ⊢ (∑ C, if o ∈ C ∧ g ∉ C ∧ y ∉ C then NC G t o C (sp o * sp x) (sp y * sp g) else 0) ≤ …
    rw [mul_sum]; refine sum_le_sum fun C _ => ?_
    --> C : Finset V;  x✝ : C ∈ univ  ⊢ (if o ∈ C ∧ g ∉ C ∧ y ∉ C then … else 0) ≤ μ * …
    by_cases k : o ∈ C ∧ g ∉ C ∧ y ∉ C; swap
    --> k : ¬(o ∈ C ∧ g ∉ C ∧ y ∉ C)
    · rw [if_neg k, if_neg (by tauto), mul_zero]
    --> k : o ∈ C ∧ g ∉ C ∧ y ∉ C
    have d : sp y * sp g ∈ Dep (↑C)ᶜ := mul_mem (sp_dep k.2.2) (sp_dep k.2.1)
    have q : sp y * sp g * (sp y * sp g) = 1 := by rw [mul_mul_mul_comm]; /-> ⊢ sp y * sp y * (sp g * sp g) = 1 -/ simp
    by_cases m : x ∈ C <;> simp [k, m]
    --> m : x ∈ C  ⊢ NC G t o C (sp o * sp x) (sp y * sp g) ≤ μ * NC G t o C (sp x * sp y * (sp o * sp g)) 1
    · have c : sp o * sp x ∈ Dep ↑C := mul_mem (sp_dep k.1) (sp_dep m)
      have := NC_cut G ht o c d d (mult_two _ _)
      --> this : NC G t o C (sp o * sp x * (sp y * sp g * (sp y * sp g))) (sp y * sp g) = NC G t o C (sp o * sp x) 1 * ((EE G (cut G t C)) (sp y * sp g) * (EE G (cut G t C)) (sp y * sp g))
      rw [q, mul_one] at this
      --> this : NC G t o C (sp o * sp x) (sp y * sp g) = …
      rw [this, show sp x * sp y * (sp o * sp g) = sp o * sp x * (sp y * sp g) by ring, NC_cut1 G ht o c d, mul_left_comm]
      --> ⊢ (EE G (cut G t C)) (sp y * sp g) * (NC G t o C (sp o * sp x) 1 * (EE G (cut G t C)) (sp y * sp g)) ≤ μ * (NC G t o C (sp o * sp x) 1 * (EE G (cut G t C)) (sp y * sp g))
      exact mul_le_mul_of_nonneg_right (h C m) (mul_nonneg (NC_pos G ht _ _ (.two ..)) (gks1 G (ht.cut G C) (.two ..)))
    --> m : x ∉ C  ⊢ NC G t o C (sp o * sp x) (sp y * sp g) ≤ 0
    · have := NC_cut G ht o (sp_dep k.1) (mul_mem (sp_dep (x := x) (by simpa)) d) d (mult_two _ _)
      --> this : NC G t o C (sp o * (sp x * (sp y * sp g) * (sp y * sp g))) (sp y * sp g) = NC G t o C (sp o) 1 * ((EE G (cut G t C)) (sp x * (sp y * sp g)) * (EE G (cut G t C)) (sp y * sp g))
      rw [mul_assoc, q, mul_one, EE_def, ZZ_def, avg_odd (-1) (by simp [sp])] at this
      --> this : NC G t o C (sp o * sp x) (sp y * sp g) = NC G t o C (sp o) 1 * (0 / (ZZ G (cut G t C)) 1 * (EE G (cut G t C)) (sp y * sp g))
      simp [this]
  --> ⊢ (∑ b, μ * ∑ C, if o ∈ C ∧ g ∉ C ∧ (ep G e !b) ∉ C ∧ ep G e b ∈ C then NC G t o C (bond G e * (sp o * sp g)) 1 else 0) ≤ …
  rw [← mul_sum, cov_nu G ht]; simp only [sum_NC]; rw [sum_comm]
  --> ⊢ (μ * ∑ y, ∑ x, if o ∈ cl G y o ∧ g ∉ cl G y o ∧ (ep G e !x) ∉ cl G y o ∧ ep G e x ∈ cl G y o then nrm E * nu G t univ (bond G e * (sp o * sp g)) 1 y else 0) ≤ μ * ∑ ω, if g ∉ cl G ω o then nrm E * nu G t univ (bond G e * (sp o * sp g)) 1 ω else 0
  gcongr with ω
  --> ⊢ 0 ≤ μ
  · exact (gks1 G (ht.cut G _) (.two ..)).trans (h true _ (mem_univ _))
  --> ω : Cfg E;  a✝ : ω ∈ univ
  --> ⊢ (∑ x, if o ∈ cl G ω o ∧ g ∉ cl G ω o ∧ (ep G e !x) ∉ cl G ω o ∧ ep G e x ∈ cl G ω o then … else 0) ≤ if g ∉ cl G ω o then nrm E * nu G t univ (bond G e * (sp o * sp g)) 1 ω else 0
  have := mul_nonneg (nrm_pos (V := E)).le (nu_pos G ht (F := bond G e * _) (.mul (.two ..) (.two o g)) ω)
  --> this : 0 ≤ nrm E * nu G t univ (bond G e * (sp o * sp g)) 1 ω
  simp; clear * - this; /-> ⊢ ((if o ∈ cl G ω o ∧ g ∉ cl G ω o ∧ ep G e false ∉ cl G ω o ∧ ep G e true ∈ cl G ω o then … else 0) + if o ∈ cl G ω o ∧ g ∉ cl G ω o ∧ ep G e true ∉ cl G ω o ∧ ep G e false ∈ cl G ω o then … else 0) ≤ if g ∈ cl G ω o then 0 else nrm E * nu G t univ (bond G e * (sp o * sp g)) 1 ω -/ grind

lemma Ferro.rm (e) : Ferro (update t e 0) := fun f => by have := ht f; /-> this : 0 ≤ t f ∧ t f < 1  ⊢ 0 ≤ update t e 0 f ∧ update t e 0 f < 1 -/ grind
lemma ZZ_gks {F} (h : PD F) : 0 ≤ ZZ G t F := ZZ_eq G ht F ▸ mul_nonneg (gks1 G ht h) (ZZ_pos G ht).le
omit ht in
lemma pd_chi (x : V) : PD (sp x * lin 1) := .mul (.sp _) (.sum fun _ _ => .smul (.sp _) zero_le_one)

def bt (t : E → ℝ) (D : Finset V) (x : V) (d : E × Bool) :=
  if ep G d.1 d.2 = x then if ep G d.1 (!d.2) ∈ D then t d.1 * ZZ G (update t d.1 0) (sp (ep G d.1 !d.2) * lin 1) else 0 else 0
lemma bt_pos (D x d) : 0 ≤ bt G t D x d := ite_nonneg (ite_nonneg (mul_nonneg (ht _).1 (ZZ_gks G (ht.rm _) (pd_chi _))) le_rfl) le_rfl

theorem lieb (U : Finset E) (hU : ∀ e ∉ U, t e = 0) {D a} (ha : a ∉ D) :
    ZZ G t (sp a * lin 1) ≤ ∑ x, EE G (cut G t D) (sp a * sp x) * (ZZ G t 1 + ∑ d, bt G t D x d) := by
  induction U using Finset.strongInduction generalizing t a with | H U ih => ?_
  --> ih : ∀ t ⊂ U, ∀ {t_1 : E → ℝ}, Ferro t_1 → (∀ e ∉ t, t_1 e = 0) → ∀ {a : V}, a ∉ D → (ZZ G t_1) (sp a * lin 1) ≤ ∑ x, (EE G (cut G t_1 D)) (sp a * sp x) * ((ZZ G t_1) 1 + ∑ d, bt G t_1 D x d)
  have hc := ht.cut G D
  --> hc : Ferro (cut G t D)
  by_cases! k : ∀ e ∈ U, ∀ b, ep G e b ≠ a
  --> k : ∀ e ∈ U, ∀ (b : Bool), ep G e b ≠ a
  · rw [lin, mul_sum, map_sum]
    --> ⊢ ∑ x, (ZZ G t) (sp a * 1 x • sp x) ≤ ∑ x, (EE G (cut G t D)) (sp a * sp x) * ((ZZ G t) 1 + ∑ d, bt G t D x d)
    refine sum_le_sum fun x _ => ?_
    --> x : V;  x✝ : x ∈ univ
    --> ⊢ (ZZ G t) (sp a * 1 x • sp x) ≤ (EE G (cut G t D)) (sp a * sp x) * ((ZZ G t) 1 + ∑ d, bt G t D x d)
    have p := gks1 G hc (.two a x)
    --> p : 0 ≤ (EE G (cut G t D)) (sp a * sp x)
    have z := ZZ_pos G ht
    --> z : 0 < (ZZ G t) 1
    grw [← sum_nonneg fun d _ => bt_pos G ht D x d, add_zero, ZZ_eq G ht]; gcongr
    --> ⊢ (EE G t) (sp a * 1 x • sp x) ≤ (EE G (cut G t D)) (sp a * sp x)
    obtain rfl | m := eq_or_ne x a
    --> ha : x ∉ D;  k : ∀ e ∈ U, ∀ (b : Bool), ep G e b ≠ x;  p : 0 ≤ (EE G (cut G t D)) (sp x * sp x)
    --> ⊢ (EE G t) (sp x * 1 x • sp x) ≤ (EE G (cut G t D)) (sp x * sp x)
    · simp [EE_one, ht, hc]
    --> m : x ≠ a
    have : cut G t {a} = t := by ext e; have := k e; have := hU e; simp [ep, cut] at *; /-> m : ¬x = a;  e : E;  this✝ : e ∉ U → t e = 0;  k : ∀ e ∈ U, ¬(G e).2 = a ∧ ¬(G e).1 = a;  x✝ : True;  this : e ∈ U → ¬(G e).2 = a ∧ ¬(G e).1 = a  ⊢ (G e).1 = a ∨ (G e).2 = a → 0 = t e -/ grind
    simpa [this, mul_comm] using (EE_iso G t (notMem_singleton.2 m) (mem_singleton_self a)).trans_le p
  --> k : ∃ e ∈ U, ∃ b, ep G e b = a
  obtain ⟨e, he, b, rfl⟩ := k
  --> e : E;  he : e ∈ U;  b : Bool;  ha : ep G e b ∉ D
  --> ⊢ (ZZ G t) (sp (ep G e b) * lin 1) ≤ ∑ x, (EE G (cut G t D)) (sp (ep G e b) * sp x) * ((ZZ G t) 1 + ∑ d, bt G t D x d)
  have ih := @ih _ (erase_ssubset he) _ (ht.rm e) (by clear ih; /-> ⊢ ∀ e_1 ∉ U.erase e, update t e 0 e_1 = 0 -/ grind)
  --> ih : ∀ {a : V}, a ∉ D → (ZZ G (update t e 0)) (sp a * lin 1) ≤ ∑ x, (EE G (cut G (update t e 0) D)) (sp a * sp x) * ((ZZ G (update t e 0)) 1 + ∑ d, bt G (update t e 0) D x d)
  rw [show cut G (update t e 0) D = update (cut G t D) e 0 by ext; clear * -; grind [cut]] at ih
  --> ih : ∀ {a : V}, a ∉ D → … ≤ ∑ x, (EE G (update (cut G t D) e 0)) (sp a * sp x) * …
  have z := ZZ_pos G (hc.rm e)
  --> z : 0 < (ZZ G (update (cut G t D) e 0)) 1
  obtain ⟨c, c1⟩ : ∃ c, c = 1 + cut G t D e * EE G (update (cut G t D) e 0) (bond G e) := ⟨_, rfl⟩
  have h1 {s F} (hs : Ferro s) (l : cut G t D ≤ s) (h : PD F) : c * ZZ G (update s e 0) F ≤ ZZ G s F := by
    have r := hs.rm e
    --> r : Ferro (update s e 0)
    have := ZZ_pos G r; have := gks1 G r h; have := (hs e).1; have := gks1 G (hc.rm e) (F := bond G e) (.two ..)
    --> this✝² : 0 < (ZZ G (update s e 0)) 1;  this✝¹ : 0 ≤ (EE G (update s e 0)) F;  this✝ : 0 ≤ s e
    --> this : 0 ≤ (EE G (update (cut G t D) e 0)) (bond G e)
    grw [ZZ_rm G s e, ZZ_eq G r (_ * _), ← gks2 G r (F := bond G e) (.two ..) h, ZZ_eq G r F,
      ← EE_mono G (hc.rm e) r (by simp [update_le_update_iff, l _]) (F := bond G e) (.two ..), ← l e, c1]
    --> ⊢ (1 + cut G t D e * (EE G (update (cut G t D) e 0)) (bond G e)) * ((EE G (update s e 0)) F * (ZZ G (update s e 0)) 1) ≤ (EE G (update s e 0)) F * (ZZ G (update s e 0)) 1 + cut G t D e * ((EE G (update (cut G t D) e 0)) (bond G e) * (EE G (update s e 0)) F * (ZZ G (update s e 0)) 1)
    linarith
  have h2 (x) : c * (ZZ G (update t e 0) 1 + ∑ d, bt G (update t e 0) D x d) + bt G t D x (e, b) ≤ ZZ G t 1 + ∑ d, bt G t D x d := by
    grw [mul_add, h1 ht (cut_le G ht D) .one, add_assoc, mul_sum, ← Fintype.sum_ite_eq' (e, b) (bt G t D x), ← sum_add_distrib]
    --> ⊢ (ZZ G t) 1 + ∑ x_1, (c * bt G (update t e 0) D x x_1 + if x_1 = (e, b) then bt G t D x x_1 else 0) ≤ (ZZ G t) 1 + ∑ d, bt G t D x d
    gcongr with ⟨f, d⟩
    --> f : E;  d : Bool;  a✝ : (f, d) ∈ univ
    --> ⊢ (c * bt G (update t e 0) D x (f, d) + if (f, d) = (e, b) then bt G t D x (f, d) else 0) ≤ bt G t D x (f, d)
    obtain rfl | k := eq_or_ne f e
    --> he : f ∈ U;  ha : ep G f b ∉ D
    --> ih : ∀ {a : V}, a ∉ D → (ZZ G (update t f 0)) (sp a * lin 1) ≤ ∑ x, (EE G (update (cut G t D) f 0)) (sp a * sp x) * ((ZZ G (update t f 0)) 1 + ∑ d, bt G (update t f 0) D x d)
    --> z : 0 < (ZZ G (update (cut G t D) f 0)) 1
    --> c1 : c = 1 + cut G t D f * (EE G (update (cut G t D) f 0)) (bond G f)
    --> h1 : ∀ {s : E → ℝ} {F : Cfg V → ℝ}, Ferro s → cut G t D ≤ s → PD F → c * (ZZ G (update s f 0)) F ≤ (ZZ G s) F
    --> ⊢ (c * bt G (update t f 0) D x (f, d) + if (f, d) = (f, b) then bt G t D x (f, d) else 0) ≤ bt G t D x (f, d)
    · rw [bt]; simp; /-> ⊢ (if d = b then bt G t D x (f, d) else 0) ≤ bt G t D x (f, d) -/ split_ifs <;> simp [bt_pos G ht]
    --> k : f ≠ e
    simp [bt, k]; split_ifs with _ m <;> try rfl
    --> _ : ep G f d = x;  m : (ep G f !d) ∈ D
    --> ⊢ c * (t f * (ZZ G (update (update t e 0) f 0)) (sp (ep G f !d) * lin 1)) ≤ t f * (ZZ G (update t f 0)) (sp (ep G f !d) * lin 1)
    have := (ht f).1
    --> this : 0 ≤ t f
    grw [mul_left_comm, ← update_comm k, h1 (ht.rm f) _ (pd_chi _)]
    --> ⊢ cut G t D ≤ update t f 0
    refine le_update_iff.2 ⟨(if_pos ?_).le, fun _ _ => cut_le G ht D _⟩
    --> ⊢ (G f).1 ∈ D ∨ (G f).2 ∈ D
    cases d; /-> a✝ : (f, false) ∈ univ;  _ : ep G f false = x;  m : (ep G f !false) ∈ D -/ exacts [.inl m, .inr m]
  refine le_trans ?_ (sum_le_sum fun x _ => mul_le_mul_of_nonneg_left (h2 x) (gks1 G hc (.two ..)))
  --> ⊢ (ZZ G t) (sp (ep G e b) * lin 1) ≤ ∑ i, (EE G (cut G t D)) (sp (ep G e b) * sp i) * (c * ((ZZ G (update t e 0)) 1 + ∑ d, bt G (update t e 0) D i d) + bt G t D i (e, b))
  have (F : _) : EE G (cut G t D) F * c = ZZ G (cut G t D) F / ZZ G (update (cut G t D) e 0) 1 := by
    rw [ZZ_eq G hc, ZZ_rm G _ e, c1, EE_def _ _ (bond G e), mul_one]; /-> ⊢ (EE G (cut G t D)) F * (1 + cut G t D e * ((ZZ G (update (cut G t D) e 0)) (bond G e) / (ZZ G (update (cut G t D) e 0)) 1)) = (EE G (cut G t D)) F * ((ZZ G (update (cut G t D) e 0)) 1 + cut G t D e * (ZZ G (update (cut G t D) e 0)) (bond G e)) / (ZZ G (update (cut G t D) e 0)) 1 -/ field_simp
  simp only [mul_add _ (c * _), ← mul_assoc, this, ZZ_rm' G (cut G t D), add_div, mul_div_assoc, ← EE_def]
  --> ⊢ (ZZ G t) (sp (ep G e b) * lin 1) ≤ ∑ x, (((EE G (update (cut G t D) e 0)) (sp (ep G e b) * sp x) + cut G t D e * (EE G (update (cut G t D) e 0)) (sp (ep G e !b) * sp x)) * ((ZZ G (update t e 0)) 1 + ∑ d, bt G (update t e 0) D x d) + (EE G (cut G t D)) (sp (ep G e b) * sp x) * bt G t D x (e, b))
  simp only [add_mul, sum_add_distrib, mul_assoc, ← mul_sum]
  --> ⊢ (ZZ G t) (sp (ep G e b) * lin 1) ≤ ∑ x, … * … + cut G t D e * ∑ i, (EE G (update (cut G t D) e 0)) (sp (ep G e !b) * sp i) * ((ZZ G (update t e 0)) 1 + ∑ d, bt G (update t e 0) D i d) + ∑ x, …
  grw [← ih ha, ZZ_rm' G t, add_assoc]; gcongr
  --> ⊢ t e * (ZZ G (update t e 0)) (sp (ep G e !b) * lin 1) ≤ … + …
  rw [show cut G t D e = if ep G e (!b) ∈ D then 0 else t e by clear * - ha; grind [cut, ep]]
  --> ⊢ … ≤ (if (ep G e !b) ∈ D then 0 else t e) * … + …
  split_ifs with k
  --> k : (ep G e !b) ∈ D
  --> ⊢ t e * (ZZ G (update t e 0)) (sp (ep G e !b) * lin 1) ≤ 0 * ∑ i, (EE G (update (cut G t D) e 0)) (sp (ep G e !b) * sp i) * ((ZZ G (update t e 0)) 1 + ∑ d, bt G (update t e 0) D i d) + ∑ x, (EE G (cut G t D)) (sp (ep G e b) * sp x) * bt G t D x (e, b)
  · simp [bt, k, EE_one G hc]
  --> k : (ep G e !b) ∉ D
  --> ⊢ t e * (ZZ G (update t e 0)) (sp (ep G e !b) * lin 1) ≤ t e * ∑ i, (EE G (update (cut G t D) e 0)) (sp (ep G e !b) * sp i) * ((ZZ G (update t e 0)) 1 + ∑ d, bt G (update t e 0) D i d) + ∑ x, (EE G (cut G t D)) (sp (ep G e b) * sp x) * bt G t D x (e, b)
  · have := (ht e).1; grw [← ih k]; /-> this : 0 ≤ t e  ⊢ … ≤ t e * (ZZ G (update t e 0)) (sp (ep G e !b) * lin 1) + … -/ simp [bt, k]

lemma simon {D o χ} (ha : o ∉ D) (h0 : EE G t (sp o * lin 1) = χ) (h : ∀ e, t e ≠ 0 → ∀ b, EE G t (sp (ep G e b) * lin 1) = χ) :
    χ ≤ ∑ x, EE G (cut G t D) (sp o * sp x) + ∑ e, χ * (t e / (1 + t e)) * ∑ b, if ep G e (!b) ∈ D then EE G (cut G t D) (sp o * sp (ep G e b)) else 0 := by
  refine le_of_mul_le_mul_right ?_ (ZZ_pos G ht)
  --> ⊢ χ * (ZZ G t) 1 ≤ (… + …) * (ZZ G t) 1
  nth_rw 1 [← h0]
  --> ⊢ (EE G t) (sp o * lin 1) * (ZZ G t) 1 ≤ …
  grw [← ZZ_eq G ht, lieb G ht univ (by simp) ha]
  --> ⊢ ∑ x, (EE G (cut G t D)) (sp o * sp x) * ((ZZ G t) 1 + ∑ d, bt G t D x d) ≤ …
  simp only [mul_add, add_mul, sum_add_distrib, mul_sum, sum_mul]
  --> ⊢ ∑ x, (EE G (cut G t D)) (sp o * sp x) * (ZZ G t) 1 + ∑ x, ∑ i, (EE G (cut G t D)) (sp o * sp x) * bt G t D x i ≤ ∑ i, (EE G (cut G t D)) (sp o * sp i) * (ZZ G t) 1 + ∑ x, ∑ i, (χ * (t x / (1 + t x)) * if (ep G x !i) ∈ D then (EE G (cut G t D)) (sp o * sp (ep G x i)) else 0) * (ZZ G t) 1
  rw [sum_comm, Fintype.sum_prod_type]; gcongr with e _ b
  --> e : E;  a✝¹ : e ∈ univ;  b : Bool;  a✝ : b ∈ univ
  --> ⊢ ∑ x, (EE G (cut G t D)) (sp o * sp x) * bt G t D x (e, b) ≤ (χ * (t e / (1 + t e)) * if (ep G e !b) ∈ D then (EE G (cut G t D)) (sp o * sp (ep G e b)) else 0) * (ZZ G t) 1
  by_cases k : t e = 0 <;> simp [bt, k]
  --> k : ¬t e = 0
  --> ⊢ (if (ep G e !b) ∈ D then … * (t e * (ZZ G (update t e 0)) (sp (ep G e !b) * lin 1)) else 0) ≤ if (ep G e !b) ∈ D then χ * (t e / (1 + t e)) * (EE G (cut G t D)) (sp o * sp (ep G e b)) * (ZZ G t) 1 else 0
  split_ifs; swap; /-> h✝ : (ep G e !b) ∉ D  ⊢ 0 ≤ 0 -/ rfl
  --> h✝ : (ep G e !b) ∈ D
  --> ⊢ (EE G (cut G t D)) (sp o * sp (ep G e b)) * (t e * (ZZ G (update t e 0)) (sp (ep G e !b) * lin 1)) ≤ χ * (t e / (1 + t e)) * (EE G (cut G t D)) (sp o * sp (ep G e b)) * (ZZ G t) 1
  have (b : _) := (ZZ_rm' G t e b (lin 1)).symm.trans (h e k b ▸ ZZ_eq G ht _)
  --> this : ∀ (b : Bool), (ZZ G (update t e 0)) (sp (ep G e b) * lin 1) + t e * (ZZ G (update t e 0)) (sp (ep G e !b) * lin 1) = χ * (ZZ G t) 1
  have u := this b; have v := this !b
  --> u : (ZZ G (update t e 0)) (sp (ep G e b) * lin 1) + t e * (ZZ G (update t e 0)) (sp (ep G e !b) * lin 1) = χ * (ZZ G t) 1
  --> v : (ZZ G (update t e 0)) (sp (ep G e !b) * lin 1) + t e * (ZZ G (update t e 0)) (sp (ep G e !!b) * lin 1) = χ * (ZZ G t) 1
  rw [b.not_not] at v
  --> v : … + t e * (ZZ G (update t e 0)) (sp (ep G e b) * lin 1) = χ * (ZZ G t) 1
  obtain ⟨_, l⟩ := ht e
  --> left✝ : 0 ≤ t e;  l : t e < 1
  rw [show ZZ G _ _ = χ * ZZ G t 1 / (1 + t e) from eq_div_of_mul_eq (by positivity) (mul_left_cancel₀ (sub_pos.2 l).ne' ?_)]
  --> ⊢ … * (t e * (χ * (ZZ G t) 1 / (1 + t e))) ≤ …
  · apply le_of_eq; /-> ⊢ (EE G (cut G t D)) (sp o * sp (ep G e b)) * (t e * (χ * (ZZ G t) 1 / (1 + t e))) = χ * (t e / (1 + t e)) * (EE G (cut G t D)) (sp o * sp (ep G e b)) * (ZZ G t) 1 -/ ring
  --> ⊢ (1 - t e) * ((ZZ G (update t e 0)) (sp (ep G e !b) * lin 1) * (1 + t e)) = (1 - t e) * (χ * (ZZ G t) 1)
  · linear_combination v - t e * u

theorem dct {s o χ} (g) {μ : E → ℝ} (hs : Ferro s) (l : s ≤ t) (h0 : EE G s (sp o * lin 1) = χ)
    (h : ∀ e, s e ≠ 0 → ∀ b, EE G s (sp (ep G e b) * lin 1) = χ ∧ EE G (update t e 0) (sp (ep G e b) * sp g) ≤ μ e) :
    χ * cov G t (sp o * sp g) (sp o * sp g) ≤ ∑ x, cov G t (sp o * sp g) (sp x * sp g) + ∑ e, χ * (s e / (1 + s e)) * (μ e * cov G t (sp o * sp g) (bond G e)) := by
  refine le_of_mul_le_mul_left ?_ (pow_pos (ZZ_pos G ht) 2)
  --> ⊢ (ZZ G t) 1 ^ 2 * (χ * cov G t (sp o * sp g) (sp o * sp g)) ≤ (ZZ G t) 1 ^ 2 * (… + …)
  simp only [mul_add, mul_sum, mul_left_comm (_ ^ 2), ← dct_a G ht]
  --> ⊢ ∑ i with o ∉ i, χ * (NC G t g i 1 1 * (EE G (cut G t i)) (sp o * sp o)) ≤ ∑ x, ∑ D with o ∉ D, NC G t g D 1 1 * (EE G (cut G t D)) (sp o * sp x) + ∑ x, χ * (s x / (1 + s x)) * (μ x * ((ZZ G t) 1 ^ 2 * cov G t (sp o * sp g) (bond G x)))
  have p (e) : 0 ≤ χ * (s e / (1 + s e)) := by have := h0 ▸ gks1 G hs (pd_chi o); have := (hs e).1; /-> this✝ : 0 ≤ χ;  this : 0 ≤ s e -/ positivity
  trans ∑ D with o ∉ D, NC G t g D 1 1 * (∑ x, EE G (cut G t D) (sp o * sp x) +
    ∑ e, χ * (s e / (1 + s e)) * ∑ b with ep G e (!b) ∈ D, EE G (cut G t D) (sp o * sp (ep G e b)))
  --> ⊢ … ≤ ∑ D with o ∉ D, NC G t g D 1 1 * (∑ x, (EE G (cut G t D)) (sp o * sp x) + ∑ e, χ * (s e / (1 + s e)) * ∑ b with (ep G e !b) ∈ D, (EE G (cut G t D)) (sp o * sp (ep G e b)))
  · refine sum_le_sum fun D hD => ?_
    --> D : Finset V;  hD : D ∈ {D | o ∉ D}  ⊢ χ * (NC G t g D 1 1 * (EE G (cut G t D)) (sp o * sp o)) ≤ …
    rw [sp_sq, EE_one G (ht.cut G D), mul_one, mul_comm]
    --> ⊢ NC G t g D 1 1 * χ ≤ …
    refine mul_le_mul_of_nonneg_left ((simon G hs (mem_filter.1 hD).2 h0 fun e k b => (h e k b).1).trans ?_) (NC_pos G ht _ _ .one)
    --> ⊢ (∑ x, (EE G (cut G s D)) (sp o * sp x) + ∑ e, χ * (s e / (1 + s e)) * ∑ b, if (ep G e !b) ∈ D then (EE G (cut G s D)) (sp o * sp (ep G e b)) else 0) ≤ … + …
    have (x : V) := EE_mono G (hs.cut G D) (ht.cut G D) (fun e => by unfold cut; split_ifs <;> simp [l e]) (.two o x)
    --> this : ∀ (x : V), (EE G (cut G s D)) (sp o * sp x) ≤ (EE G (cut G t D)) (sp o * sp x)
    simp only [← sum_filter]; /-> ⊢ … + ∑ x, χ * (s x / (1 + s x)) * ∑ a with (ep G x !a) ∈ D, (EE G (cut G s D)) (sp o * sp (ep G x a)) ≤ … -/ gcongr <;> simp only [this, p]
  --> ⊢ ∑ D with o ∉ D, NC G t g D 1 1 * (∑ x, (EE G (cut G t D)) (sp o * sp x) + ∑ e, χ * (s e / (1 + s e)) * ∑ b with (ep G e !b) ∈ D, (EE G (cut G t D)) (sp o * sp (ep G e b))) ≤ …
  simp only [mul_add, sum_add_distrib, mul_sum univ, mul_left_comm (NC ..)]
  --> ⊢ ∑ x with o ∉ x, ∑ i, NC G t g x 1 1 * (EE G (cut G t x)) (sp o * sp i) + ∑ x with o ∉ x, ∑ x_1, χ * (s x_1 / (1 + s x_1)) * (NC G t g x 1 1 * ∑ b with (ep G x_1 !b) ∈ x, (EE G (cut G t x)) (sp o * sp (ep G x_1 b))) ≤ …
  rw [sum_comm, sum_comm (s := filter _ _)]; gcongr with e
  --> e : E;  a✝ : e ∈ univ
  --> ⊢ ∑ x with o ∉ x, χ * (s e / (1 + s e)) * (NC G t g x 1 1 * ∑ b with (ep G e !b) ∈ x, (EE G (cut G t x)) (sp o * sp (ep G e b))) ≤ χ * (s e / (1 + s e)) * (μ e * ((ZZ G t) 1 ^ 2 * cov G t (sp o * sp g) (bond G e)))
  by_cases k : s e = 0
  --> k : s e = 0
  · simp [k]
  --> k : ¬s e = 0
  rw [← mul_sum]
  --> ⊢ χ * (s e / (1 + s e)) * ∑ i with o ∉ i, NC G t g i 1 1 * ∑ b with (ep G e !b) ∈ i, (EE G (cut G t i)) (sp o * sp (ep G e b)) ≤ …
  refine mul_le_mul_of_nonneg_left (le_of_eq_of_le ?_ (dct_b G ht o g e fun b C m => (EE_mono G (ht.cut G C) (ht.rm e)
    (le_update_iff.2 ⟨(if_pos ?_).le, fun _ _ => cut_le G ht C _⟩) (.two ..)).trans (h e k _).2)) (p e)
  --> ⊢ … = ∑ b, ∑ D, if o ∉ D ∧ (ep G e !b) ∈ D then NC G t g D (sp o * sp (ep G e b)) 1 else 0
  · rw [sum_comm, sum_filter]; congr! 1 with D
    --> D : Finset V;  a✝ : D ∈ univ
    --> ⊢ (if o ∉ D then NC G t g D 1 1 * ∑ b with (ep G e !b) ∈ D, (EE G (cut G t D)) (sp o * sp (ep G e b)) else 0) = ∑ x, if o ∉ D ∧ (ep G e !x) ∈ D then NC G t g D (sp o * sp (ep G e x)) 1 else 0
    by_cases k : o ∈ D <;> simp [k, sum_filter, mul_add, NC_two G ht]
  --> b : Bool;  C : Finset V;  m : ep G e b ∈ C  ⊢ (G e).1 ∈ C ∨ (G e).2 ∈ C
  · cases b; /-> m : ep G e false ∈ C -/ exacts [.inr m, .inl m]

lemma EE_rm {e F m} (h : ∀ b, EE G t (sp (ep G e b) * F) = m) (b) :
    EE G (update t e 0) (sp (ep G e b) * F) * (1 - t e * EE G t (bond G e)) = m * (1 - t e) := by
  have := ZZ_pos G ht; have := ZZ_pos G (ht.rm e)
  --> this✝ : 0 < (ZZ G t) 1;  this : 0 < (ZZ G (update t e 0)) 1
  rw [mul_sub m]; nth_rw 1 [← h b, ← h !b]
  --> ⊢ … = (EE G t) (sp (ep G e b) * F) * 1 - (EE G t) (sp (ep G e !b) * F) * t e
  simp only [EE_def]; field_simp
  --> ⊢ (ZZ G (update t e 0)) (sp (ep G e b) * F) * ((ZZ G t) 1 - t e * (ZZ G t) (bond G e)) = (ZZ G (update t e 0)) 1 * ((ZZ G t) (sp (ep G e b) * F) - t e * (ZZ G t) (sp (ep G e !b) * F))
  rw [ZZ_rm' G t, ZZ_rm' G t, ZZ_rm G t e, ZZ_rm G t e, show bond G e * bond G e = 1 by rw [bond, mul_mul_mul_comm]; simp]
  --> ⊢ … * ((ZZ G (update t e 0)) 1 + t e * (ZZ G (update t e 0)) (bond G e * 1) - t e * ((ZZ G (update t e 0)) (bond G e) + t e * (ZZ G (update t e 0)) 1)) = (ZZ G (update t e 0)) 1 * ((ZZ G (update t e 0)) (sp (ep G e b) * F) + t e * (ZZ G (update t e 0)) (sp (ep G e !b) * F) - t e * ((ZZ G (update t e 0)) (sp (ep G e !b) * F) + t e * (ZZ G (update t e 0)) (sp (ep G e !!b) * F)))
  simp; /-> ⊢ … * ((ZZ G (update t e 0)) 1 + t e * (ZZ G (update t e 0)) (bond G e) - …) = (ZZ G (update t e 0)) 1 * (… - t e * (… + t e * (ZZ G (update t e 0)) (sp (ep G e b) * F))) -/ ring

lemma EE_deriv {p : ℝ → E → ℝ} {d : E → ℝ} {s} (e : p s = t) (h : ∀ e, HasDerivAt (p · e) (d e) s) (F) :
    HasDerivAt (fun s => EE G (p s) F) (∑ e, d e / (1 - t e ^ 2) * cov G t F (bond G e)) s := by
  have (F : _) : HasDerivAt (fun s => ZZ G (p s) F) (ZZ G t (∑ e, (d e / (1 - t e ^ 2)) • (bond G e * F - t e • F))) s := by
    simp only [ZZ_def, avg_def, Pi.mul_apply, wt_apply]
    --> ⊢ HasDerivAt (fun s => nrm V * ∑ x, F x * ∏ e, (1 + p s e * bond G e x)) (nrm V * ∑ x, … x * ∏ e, (1 + t e * bond G e x)) s
    refine .const_mul _ (.fun_sum fun σ _ => ((HasDerivAt.fun_finsetProd fun e _ => ((h e).mul_const _).const_add 1).const_mul _).congr_deriv ?_)
    --> σ : Cfg V;  x✝ : σ ∈ univ
    --> ⊢ F σ * ∑ i, (∏ j ∈ univ.erase i, (1 + p s j * bond G j σ)) • (d i * bond G i σ) = … σ * ∏ e, (1 + t e * bond G e σ)
    simp only [e, mul_sum, Finset.sum_apply, sum_mul]; congr! 1 with e he
    --> e : E;  he : e ∈ univ
    --> ⊢ F σ * (∏ x ∈ univ.erase e, (1 + t x * bond G x σ)) • (d e * bond G e σ) = ((d e / (1 - t e ^ 2)) • (bond G e * F - t e • F)) σ * ∏ e, (1 + t e * bond G e σ)
    have : 1 - t e ^ 2 ≠ 0 := by obtain ⟨_, _⟩ := ht e; /-> left✝ : 0 ≤ t e;  right✝ : t e < 1 -/ nlinarith
    rw [← mul_prod_erase _ _ he]; generalize Finset.prod (M := ℝ) _ _ = P
    --> P : ℝ  ⊢ F σ * P • (d e * bond G e σ) = … * ((1 + t e * bond G e σ) * P)
    rcases bond_cases G e σ with k | k <;> simp [k] <;> field_simp <;> ring
  have z := (ZZ_pos G ht).ne'
  --> z : (ZZ G t) 1 ≠ 0
  simp only [EE_def, cov]
  --> ⊢ HasDerivAt (fun s => (ZZ G (p s)) F / (ZZ G (p s)) 1) (∑ x, d x / (1 - t x ^ 2) * ((ZZ G t) (bond G x * F) / (ZZ G t) 1 - (ZZ G t) (bond G x) / (ZZ G t) 1 * ((ZZ G t) F / (ZZ G t) 1))) s
  refine ((this F).div (this 1) (e ▸ z)).congr_deriv ?_
  --> ⊢ ((ZZ G t) (∑ e, (d e / (1 - t e ^ 2)) • (bond G e * F - t e • F)) * (ZZ G (p s)) 1 - (ZZ G (p s)) F * (ZZ G t) (∑ e, (d e / (1 - t e ^ 2)) • (bond G e * 1 - t e • 1))) / (ZZ G (p s)) 1 ^ 2 = ∑ x, …
  simp only [e, map_sum, mul_sum, sum_mul, ← sum_sub_distrib, sum_div]; congr! 1
  --> x✝ : E;  a✝ : x✝ ∈ univ
  --> ⊢ ((ZZ G t) ((d x✝ / (1 - t x✝ ^ 2)) • (bond G x✝ * F - t x✝ • F)) * (ZZ G t) 1 - (ZZ G t) F * (ZZ G t) ((d x✝ / (1 - t x✝ ^ 2)) • (bond G x✝ * 1 - t x✝ • 1))) / (ZZ G t) 1 ^ 2 = d x✝ / (1 - t x✝ ^ 2) * ((ZZ G t) (bond G x✝ * F) / (ZZ G t) 1 - (ZZ G t) (bond G x✝) / (ZZ G t) 1 * ((ZZ G t) F / (ZZ G t) 1))
  generalize d _ / _ = c; simp; field_simp; /-> c : ℝ  ⊢ c * (((ZZ G t) (bond G x✝ * F) - t x✝ * (ZZ G t) F) * (ZZ G t) 1 - (ZZ G t) F * ((ZZ G t) (bond G x✝) - t x✝ * (ZZ G t) 1)) = c * ((ZZ G t) (bond G x✝ * F) * (ZZ G t) 1 - (ZZ G t) F * (ZZ G t) (bond G x✝)) -/ ring

end
end Is

end

section -- S.Low



/-! A small magnetisation at one temperature excludes order at a slightly higher one. -/
namespace Is
noncomputable section
open Finset hiding box
open Problem Function Filter Topology
set_option maxHeartbeats 300000
theorem chi_big {b β : ℝ} (h0 : 0 ≤ β) (hβ : β < b) (o : Ordered β) (X : ℝ) :
    ∀ᶠ L in atTop, X ≤ EE (lat (pr (sz L))) (hom (th b)) (sp 0 * lin 1) := by
  classical
  obtain ⟨c, hc, hm⟩ := o
  --> c : ℝ;  hc : 0 < c;  hm : ∀ (n : ℕ), c ≤ magnetisation β n
  obtain ⟨N, hN⟩ := exists_nat_gt (X / c)
  --> N : ℕ;  hN : X / c < ↑N
  filter_upwards [eventually_ge_atTop (N + 2)] with L hL
  --> L : ℕ;  hL : N + 2 ≤ L
  have hπ := pr_inj (L := sz L) (n := N + 2) (by rw [sz]; /-> ⊢ 2 * (N + 2) < 2 * L + 2 -/ omega)
  --> hπ : Set.InjOn ⇑(pr (sz L)) ↑(box (N + 2))
  generalize pr (sz L) = π at hπ
  --> π : Site →+ Tor (sz L);  hπ : Set.InjOn ⇑π ↑(box (N + 2))
  --> ⊢ X ≤ (EE (lat π) (hom (th b))) (sp 0 * lin 1)
  let t (n e) := if Touch π n e then th β e.2 else 0
  have ht (n) : Ferro (t n) := fun e => by have := th_ferro h0 e.2; /-> n : ℕ;  e : Tor (sz L) × Fin 3;  this : 0 ≤ th β e.2 ∧ th β e.2 < 1  ⊢ 0 ≤ t n e ∧ t n e < 1 -/ grind
  have pd : PD (sp (π 0) * lin 1) := .mul (.sp _) (.sum fun _ _ => .smul (.sp _) zero_le_one)
  rw [map_zero] at pd
  --> pd : PD (sp 0 * lin 1)
  have key (n : ℕ) (hn : n ≤ N) : n * c ≤ EE (lat π) (t n) (sp 0 * lin 1) := by
    induction n with
    --> hn : 0 ≤ N  ⊢ ↑0 * c ≤ (EE (lat π) (t 0)) (sp 0 * lin 1)
    | zero => simpa using gks1 _ (ht 0) pd
    | succ n ih =>
    --> ih : n ≤ N → ↑n * c ≤ (EE (lat π) (t n)) (sp 0 * lin 1);  hn : n + 1 ≤ N
    --> ⊢ ↑(n + 1) * c ≤ (EE (lat π) (t (n + 1))) (sp 0 * lin 1)
    set A := ((box (n + 1)).image π)ᶜ
    have h1 : c ≤ ∑ z ∈ A, EE (lat π) (t (n + 1)) (sp 0 * sp z) := by
      refine (hm (n + 1)).trans ?_
      --> ⊢ magnetisation β (n + 1) ≤ ∑ z ∈ A, (EE (lat π) (t (n + 1))) (sp 0 * sp z)
      rw [mag_eq π (hπ.mono (bx_mono (by omega))) (ht (n + 1)) fun e he => if_pos he,
        div_le_iff₀ (pin_pos _ (ht _) _), pin, prod_one_add, mul_sum, map_sum, map_sum, mul_sum]
      --> ⊢ ∑ x ∈ (image (⇑π) (box (n + 1)))ᶜ.powerset, (EE (lat π) (t (n + 1))) (sp 0 * ∏ i ∈ x, sp i) ≤ ∑ i ∈ (image (⇑π) (box (n + 1)))ᶜ.powerset, (∑ z ∈ A, …) * (EE (lat π) (t (n + 1))) (∏ i ∈ i, sp i)
      simp only [mul_comm (sp (0 : Tor _))]
      --> ⊢ ∑ x ∈ …, (EE (lat π) (t (n + 1))) ((∏ i ∈ x, sp i) * sp 0) ≤ ∑ x ∈ …, (∑ x ∈ A, (EE (lat π) (t (n + 1))) (sp x * sp 0)) * (EE (lat π) (t (n + 1))) (∏ i ∈ x, sp i)
      refine (sum_le_sum fun B _ => newman _ (ht _) id B 0).trans ?_
      --> ⊢ ∑ i ∈ …, ∑ i_1 ∈ i, (EE (lat π) (t (n + 1))) (sp (id i_1) * sp 0) * (EE (lat π) (t (n + 1))) (mono id i * sp (id i_1)) ≤ …
      rw [sum_comm' (t' := A) (s' := fun c => A.powerset.filter (c ∈ ·)) (by grind), ← mul_sum, sum_mul]
      --> ⊢ ∑ y ∈ A, ∑ x ∈ A.powerset with y ∈ x, (EE (lat π) (t (n + 1))) (sp (id y) * sp 0) * (EE (lat π) (t (n + 1))) (mono id x * sp (id y)) ≤ ∑ i ∈ A, (EE (lat π) (t (n + 1))) (sp i * sp 0) * ∑ i ∈ …, (EE (lat π) (t (n + 1))) (∏ i ∈ i, sp i)
      refine sum_le_sum fun z hz => ?_
      --> z : Tor (sz L);  hz : z ∈ A
      --> ⊢ ∑ x ∈ A.powerset with z ∈ x, (EE (lat π) (t (n + 1))) (sp (id z) * sp 0) * (EE (lat π) (t (n + 1))) (mono id x * sp (id z)) ≤ (EE (lat π) (t (n + 1))) (sp z * sp 0) * …
      rw [← mul_sum]
      --> ⊢ … * ∑ i ∈ A.powerset with z ∈ i, (EE (lat π) (t (n + 1))) (mono id i * sp (id z)) ≤ …
      refine mul_le_mul_of_nonneg_left (le_trans ?_ (sum_le_sum_of_subset_of_nonneg
        (s := (A.powerset.filter (z ∈ ·)).image (·.erase z))
        (by grind) fun B _ _ => gks1 _ (ht _) (.mono id B))) (gks1 _ (ht _) (.two _ _))
      --> ⊢ … ≤ ∑ i ∈ image (fun x => x.erase z) ({x ∈ A.powerset | z ∈ x}), …
      rw [sum_image ((erase_injOn' z).mono (by simp))]
      --> ⊢ … ≤ ∑ x ∈ A.powerset with z ∈ x, (EE (lat π) (t (n + 1))) (∏ i ∈ x.erase z, sp i)
      refine sum_le_sum fun B hB => ?_
      --> B : Finset (Tor (sz L));  hB : B ∈ {x ∈ A.powerset | z ∈ x}
      --> ⊢ (EE (lat π) (t (n + 1))) (mono id B * sp (id z)) ≤ (EE (lat π) (t (n + 1))) (∏ i ∈ B.erase z, sp i)
      rw [mono, ← prod_erase_mul _ _ (mem_filter.1 hB).2, mul_assoc]; /-> ⊢ (EE (lat π) (t (n + 1))) ((∏ x ∈ B.erase z, sp (id x)) * (sp (id z) * sp (id z))) ≤ … -/ simp [mono]
    rw [Nat.cast_succ, add_mul, one_mul]
    --> ⊢ ↑n * c + c ≤ (EE (lat π) (t (n + 1))) (sp 0 * lin 1)
    refine (add_le_add (ih (by omega)) h1).trans ?_
    --> ⊢ (EE (lat π) (t n)) (sp 0 * lin 1) + ∑ z ∈ A, (EE (lat π) (t (n + 1))) (sp 0 * sp z) ≤ …
    simp only [lin, mul_sum, map_sum, Pi.one_apply, one_smul]
    --> ⊢ ∑ x, (EE (lat π) (t n)) (sp 0 * sp x) + … ≤ ∑ x, (EE (lat π) (t (n + 1))) (sp 0 * sp x)
    rw [← univ_inter A, ← sum_ite_mem, ← sum_add_distrib]
    --> ⊢ ∑ x, ((EE (lat π) (t n)) (sp 0 * sp x) + if x ∈ A then … else 0) ≤ ∑ x, (EE (lat π) (t (n + 1))) (sp 0 * sp x)
    refine sum_le_sum fun z _ => ?_
    --> z : Tor (sz L);  x✝ : z ∈ univ
    --> ⊢ ((EE (lat π) (t n)) (sp 0 * sp z) + if z ∈ A then (EE (lat π) (t (n + 1))) (sp 0 * sp z) else 0) ≤ (EE (lat π) (t (n + 1))) (sp 0 * sp z)
    split_ifs with hz
    --> hz : z ∈ A  ⊢ (EE (lat π) (t n)) (sp 0 * sp z) + … ≤ …
    · rw [mem_compl] at hz
      --> hz : z ∉ image (⇑π) (box (n + 1))
      have : t n = cut (lat π) (t n) {z} := by
        ext e; have := Touch.mem (π := π) (n := n) (e := e); simp only [cut, t]; /-> e : Tor (sz L) × Fin 3;  this : Touch π n e → (lat π e).1 ∈ image (⇑π) (box (n + 1)) ∧ (lat π e).2 ∈ image (⇑π) (box (n + 1))  ⊢ (if Touch π n e then th β e.2 else 0) = if (lat π e).1 ∈ {z} ∨ (lat π e).2 ∈ {z} then 0 else if Touch π n e then th β e.2 else 0 -/ grind
      rw [this, EE_iso _ _ (by simp; rintro rfl; exact hz (mem_image.2 ⟨0, bx_zero _, by simp⟩)) (by simp), zero_add]
    --> hz : z ∉ A  ⊢ (EE (lat π) (t n)) (sp 0 * sp z) + 0 ≤ (EE (lat π) (t (n + 1))) (sp 0 * sp z)
    · rw [add_zero]
      --> ⊢ (EE (lat π) (t n)) (sp 0 * sp z) ≤ (EE (lat π) (t (n + 1))) (sp 0 * sp z)
      refine EE_mono _ (ht _) (ht _) (fun e => ?_) (.two _ _)
      --> e : Tor (sz L) × Fin 3  ⊢ t n e ≤ t (n + 1) e
      by_cases k : Touch π n e
      --> k : Touch π n e
      · simp [t, k, show Touch π (n + 1) e from .inl k.mem.1]
      --> k : ¬Touch π n e
      · exact (if_neg k).trans_le (ht _ e).1
  refine ((div_lt_iff₀ hc).1 hN).le.trans ((key N le_rfl).trans (EE_mono _ (ht N) (th_ferro (h0.trans hβ.le)).hom (fun e => ?_) pd))
  --> e : Tor (sz L) × Fin 3  ⊢ t N e ≤ hom (th b) e
  have := th_mono hβ.le e.2; have := th_ferro h0 e.2; simp only [t, hom]; /-> this✝ : th β e.2 ≤ th b e.2;  this : 0 ≤ th β e.2 ∧ th β e.2 < 1  ⊢ (if Touch π N e then th β e.2 else 0) ≤ th b e.2 -/ split_ifs <;> linarith

section
variable (n : ℕ) (T : Fin 3 → ℝ) (h : ℝ)
def mg := EE (GG n) (tt n T h) (sp (some 0) * sp none)
def en (i : Fin 3) := EE (GG n) (tt n T h) (bond (GG n) (0, some i))
def chi := EE (GG n) (tt n T 0) (sp (some 0) * lin 1)

lemma mg_eq (x) : EE (GG n) (tt n T h) (sp (some x) * sp none) = mg n T h := by
  rw [mg, ← tor_aff n T h (fun _ => false) x (sp (some 0) * _)]; /-> ⊢ … = (EE (GG n) (tt n T h)) ((rl (Option.map (aff (fun x => false) x))) (sp (some 0) * sp none)) -/ simp
lemma en_eq (x i) : EE (GG n) (tt n T h) (bond (GG n) (x, some i)) = en n T h i := by
  rw [en, ← tor_aff n T h (fun _ => false) x (bond _ (0, _))]; /-> ⊢ … = (EE (GG n) (tt n T h)) ((rl (Option.map (aff (fun x => false) x))) (bond (GG n) (0, some i))) -/ simp [bond, GG]
lemma chi_eq (x) : EE (GG n) (tt n T 0) (sp (some x) * lin 1) = chi n T := by
  rw [chi, ← tor_aff n T 0 (fun _ => false) x (sp (some 0) * _)]
  --> ⊢ … = (EE (GG n) (tt n T 0)) ((rl (Option.map (aff (fun x => false) x))) (sp (some 0) * lin 1))
  simp [lin, (AddGroup.addLeft_bijective x).sum_comp fun y => sp (some y)]

lemma TW_one (x) : TW n T h 1 (sp x) = mg n T h := by simp [TW_def, mul_comm (1 + _ : Obs _), mul_add, mg_eq]
lemma EE_odd (x y z) : EE (GG n) (tt n T h) (sp x * (sp y * sp z)) = 0 := by rw [EE_def, ZZ_def, avg_odd (-1) (by simp [sp]), zero_div]
lemma TW_two (x y) : TW n T h 1 (sp x * sp y) = EE (GG n) (tt n T h) (sp (some (pr _ x)) * sp (some (pr _ y))) := by
  simp [TW_def, add_mul, EE_odd]

variable {T h} (hT : Adm T) (hh : 0 ≤ h ∧ h < 1)
include hT

lemma le_chi : EE (lat (pr (sz n))) (hom T) (sp 0 * lin 1) ≤ chi n T := by
  have a (F : Obs (TT n)) : avg F = avg (rl some F) := by
    rw [avg_def (rl _ _), ← Equiv.piOptionEquivProd.symm.sum_comp]
    --> ⊢ avg F = nrm (Option (TT n)) * ∑ i, (rl some) F (Equiv.piOptionEquivProd.symm i)
    simp [-Fintype.card_pi, avg_def, nrm, Fintype.sum_prod_type, rl_apply, comp_def, Fintype.card_fun (β := ℤˣ)]; /-> ⊢ (2 ^ Fintype.card (TT n))⁻¹ * ∑ σ, F σ = (2 ^ (Fintype.card (TT n) + 1))⁻¹ * (2 * ∑ x, F fun x_1 => x x_1) -/ ring
  trans EE (GG n) (tt n T 0) (rl some (sp 0 * lin 1))
  --> ⊢ (EE (lat (pr (sz n))) (hom T)) (sp 0 * lin 1) ≤ (EE (GG n) (tt n T 0)) ((rl some) (sp 0 * lin 1))
  · simp only [EE_def, ZZ_def, a, map_mul, map_one, le_rfl, show rl some (wt (lat (pr (sz n))) (hom T)) = wt (GG n) (tt n T 0) by
      simp [wt, Fintype.prod_prod_type, tt, hom, bond, lat, GG]]
  --> ⊢ (EE (GG n) (tt n T 0)) ((rl some) (sp 0 * lin 1)) ≤ chi n T
  simpa [chi, lin, mul_add] using gks1 (GG n) (hT.ferro n (h := 0) (by simp)) (.two (some 0) none)

include hh
lemma TW_gin (x y z) : TW n T h 1 (sp 0) * (TW n T h 1 (sp y * sp z) + TW n T h 1 (sp x * sp z) - TW n T h 1 (sp x * sp y)) ≤
    TW n T h 1 (sp x * (sp y * sp z)) := by
  have (a b c : TT n) := ginibre (GG n) (hT.ferro n hh) (fun σ τ => ∑ i : Bool × Bool × Bool × Bool,
    (cond i.1 (sp (some a)) 1 * (cond i.2.1 (sp (some b)) 1 * (cond i.2.2.1 (sp (some c)) 1 * cond i.2.2.2 (sp none) 1)) : Obs _) σ *
    (cond i.1 1 (sp (some a)) * (cond i.2.1 1 (sp (some b)) * (cond i.2.2.1 1 (-sp (some c)) * cond i.2.2.2 1 (-sp none))) : Obs _) τ)
    fun τ => (((PD.sp (some a)).shift τ).1.mul (((PD.sp (some b)).shift τ).1.mul (((PD.sp (some c)).shift τ).2.mul ((PD.sp none).shift τ).2))).congr
      fun σ => by simp [Fintype.sum_prod_type]; /-> a b c : TT n;  τ σ : Cfg (Option (TT n))  ⊢ (long) -/ ring
  --> this : ∀ (a b c : TT n), 0 ≤ (EE (GG n) (tt n T h)) fun σ => (EE (GG n) (tt n T h)) fun τ => ∑ i, ((bif i.1 then sp (some a) else 1) * ((bif i.2.1 then sp (some b) else 1) * ((bif i.2.2.1 then sp (some c) else 1) * bif i.2.2.2 then sp none else 1))) σ * ((bif i.1 then 1 else sp (some a)) * ((bif i.2.1 then 1 else sp (some b)) * ((bif i.2.2.1 then 1 else -sp (some c)) * bif i.2.2.2 then 1 else -sp none))) τ
  simp only [EE_EE] at this
  --> this : ∀ (a b c : TT n), 0 ≤ ∑ i, (EE (GG n) (tt n T h)) … * (EE (GG n) (tt n T h)) …
  have := this (pr _ x) (pr _ y) (pr _ z)
  simp only [TW_one, TW_two]
  --> ⊢ mg n T h * ((EE (GG n) (tt n T h)) (sp (some ((pr (sz n)) y)) * sp (some ((pr (sz n)) z))) + (EE (GG n) (tt n T h)) (sp (some ((pr (sz n)) x)) * sp (some ((pr (sz n)) z))) - (EE (GG n) (tt n T h)) (sp (some ((pr (sz n)) x)) * sp (some ((pr (sz n)) y)))) ≤ (TW n T h 1) (sp x * (sp y * sp z))
  simp [Fintype.sum_prod_type, EE_one _ (hT.ferro n hh), mg_eq, TW_def, mul_comm (1 + _ : Obs _), mul_add, mul_assoc, EE_odd] at this ⊢
  --> ⊢ … ≤ (EE (GG n) (tt n T h)) (sp (some ((pr (sz n)) x)) * (sp (some ((pr (sz n)) y)) * (sp (some ((pr (sz n)) z)) * sp none)))
  linarith

lemma mg_pos : 0 ≤ mg n T h := gks1 _ (hT.ferro n hh) (.two ..)
lemma tt_le {S g} (a : S ≤ T) (b : g ≤ h) : tt n S g ≤ tt n T h := by rintro ⟨_, _ | i⟩; /-> fst✝ : TT n  ⊢ tt n S g (fst✝, none) ≤ tt n T h (fst✝, none) -/ exacts [b, a i]

lemma tor_dct {S D : Fin 3 → ℝ} {κ g} (hS : Adm S) (l : S ≤ T) (k0 : 0 < κ) (g0 : 0 < g) (hχ : κ ≤ chi n S * g ^ 2)
    (hD : ∀ i, κ * T i * (1 - T i) ^ 2 ≤ D i * (1 - T i * en n T h i)) : κ * (1 - mg n T h ^ 2) ≤
    (mg n T h + g) * ∑ e, tt n D g e / (1 - tt n T h e ^ 2) * cov (GG n) (tt n T h) (sp (some 0) * sp none) (bond (GG n) e) := by
  have ht := hT.ferro n hh
  --> ht : Ferro (tt n T h)
  have m0 := mg_pos n hT hh
  --> m0 : 0 ≤ mg n T h
  have c0 : 0 < chi n S := pos_of_mul_pos_left (k0.trans_le hχ) (by positivity)
  have p (i) : 0 < 1 - T i * en n T h i := by
    have := EE_le (GG n) ht (F := bond (GG n) (0, some i)) (H := 1) fun σ => by rcases bond_cases (GG n) (0, some i) σ with h | h <;> simp [h]
    --> this : (EE (GG n) (tt n T h)) (bond (GG n) (0, some i)) ≤ (EE (GG n) (tt n T h)) 1
    rw [EE_one _ ht, ← en] at this
    --> this : en n T h i ≤ 1
    obtain ⟨_, _⟩ := hT i; /-> left✝ : 0 < T i;  right✝ : T i < 1 -/ nlinarith
  have := dct (GG n) ht none (μ := fun e => e.2.elim 0 fun i => mg n T h * (1 - T i) / (1 - T i * en n T h i))
    (hS.ferro n (by simp)) (tt_le n hT hh l hh.1) (chi_eq n S 0) (by
      --> ⊢ ∀ (e : TEd n), tt n S 0 e ≠ 0 → ∀ (b : Bool), (EE (GG n) (tt n S 0)) (sp (ep (GG n) e b) * lin 1) = chi n S ∧ (EE (GG n) (update (tt n T h) e 0)) (sp (ep (GG n) e b) * sp none) ≤ e.2.elim 0 fun i => mg n T h * (1 - T i) / (1 - T i * en n T h i)
      rintro ⟨x, _ | i⟩ k b; /-> x : TT n;  k : tt n S 0 (x, none) ≠ 0;  b : Bool  ⊢ (EE (GG n) (tt n S 0)) (sp (ep (GG n) (x, none) b) * lin 1) = chi n S ∧ (EE (GG n) (update (tt n T h) (x, none) 0)) (sp (ep (GG n) (x, none) b) * sp none) ≤ (x, none).2.elim 0 … -/ exact (k rfl).elim
      --> x : TT n;  i : Fin 3;  k : tt n S 0 (x, some i) ≠ 0;  b : Bool
      --> ⊢ (EE (GG n) (tt n S 0)) (sp (ep (GG n) (x, some i) b) * lin 1) = chi n S ∧ (EE (GG n) (update (tt n T h) (x, some i) 0)) (sp (ep (GG n) (x, some i) b) * sp none) ≤ (x, some i).2.elim 0 …
      refine ⟨by cases b <;> exact chi_eq .., (eq_div_of_mul_eq (p i).ne' ?_).le⟩
      --> ⊢ … * (1 - T i * en n T h i) = mg n T h * (1 - T i)
      rw [← en_eq n T h x]
      --> ⊢ … * (1 - T i * (EE (GG n) (tt n T h)) (bond (GG n) (x, some i))) = mg n T h * (1 - T i)
      exact EE_rm _ ht (fun b => by cases b <;> exact mg_eq ..) b)
  --> this : chi n S * cov (GG n) (tt n T h) (sp (some 0) * sp none) (sp (some 0) * sp none) ≤ ∑ x, cov (GG n) (tt n T h) (sp (some 0) * sp none) (sp x * sp none) + ∑ e, chi n S * (tt n S 0 e / (1 + tt n S 0 e)) * ((e.2.elim 0 fun i => mg n T h * (1 - T i) / (1 - T i * en n T h i)) * cov (GG n) (tt n T h) (sp (some 0) * sp none) (bond (GG n) e))
  rw [cov, mul_mul_mul_comm, sp_sq, sp_sq, mul_one, EE_one _ ht, ← mg, ← sq] at this
  --> this : chi n S * (1 - mg n T h ^ 2) ≤ …
  refine le_of_mul_le_mul_left ?_ c0
  --> ⊢ chi n S * (κ * (1 - mg n T h ^ 2)) ≤ chi n S * ((mg n T h + g) * …)
  grw [mul_left_comm, this]
  --> ⊢ κ * (∑ x, cov (GG n) (tt n T h) (sp (some 0) * sp none) (sp x * sp none) + ∑ e, chi n S * (tt n S 0 e / (1 + tt n S 0 e)) * ((e.2.elim 0 fun i => mg n T h * (1 - T i) / (1 - T i * en n T h i)) * …)) ≤ chi n S * ((mg n T h + g) * ∑ e, tt n D g e / (1 - tt n T h e ^ 2) * cov (GG n) (tt n T h) (sp (some 0) * sp none) (bond (GG n) e))
  simp only [Fintype.sum_option, Fintype.sum_prod_type]
  rw [show cov _ _ _ (sp none * sp none) = 0 by simp [cov, EE_one _ ht], zero_add, ← sum_add_distrib]
  simp only [mul_sum, mul_add]; clear this
  have c (e) : 0 ≤ cov (GG n) (tt n T h) (sp (some 0) * sp none) (bond (GG n) e) := sub_nonneg.2 (gks2 _ ht (.two ..) (.two ..))
  refine sum_le_sum fun x _ => ?_
  --> x : TT n;  x✝ : x ∈ univ  ⊢ (long)
  simp only [tt, Option.elim, zero_mul, mul_zero, zero_add, ← mul_assoc]
  refine add_le_add (mul_le_mul_of_nonneg_right ?_ (c (x, none))) (sum_le_sum fun i _ => mul_le_mul_of_nonneg_right ?_ (c _))
  --> ⊢ κ ≤ chi n S * (mg n T h + g) * (g / (1 - h ^ 2))
  · grw [← le_div_self g0.le (by nlinarith [hh.1, hh.2]) (by simp [sq_nonneg]), ← m0]; /-> ⊢ κ ≤ chi n S * (0 + g) * g -/ linarith
  --> i : Fin 3;  x✝ : i ∈ univ
  --> ⊢ κ * chi n S * (S i / (1 + S i)) * (mg n T h * (1 - T i) / (1 - T i * en n T h i)) ≤ chi n S * (mg n T h + g) * (D i / (1 - T i ^ 2))
  obtain ⟨_, a⟩ := hT i
  --> left✝ : 0 < T i;  a : T i < 1
  have := p i; have := sub_pos.2 a; have := (hS i).1
  --> this✝¹ : 0 < 1 - T i * en n T h i;  this✝ : 0 < 1 - T i;  this : 0 < S i
  grw [show S i / (1 + S i) ≤ T i / (1 + T i) by field_simp; linarith [l i], show 1 - T i ^ 2 = (1 + T i) * (1 - T i) by ring]
  --> ⊢ κ * chi n S * (T i / (1 + T i)) * … ≤ chi n S * (mg n T h + g) * (D i / ((1 + T i) * (1 - T i)))
  have := mul_le_mul_of_nonneg_left (hD i) m0
  --> this : mg n T h * (κ * T i * (1 - T i) ^ 2) ≤ mg n T h * (D i * (1 - T i * en n T h i))
  have := mul_nonneg g0.le (le_trans (by positivity) (hD i))
  --> this : 0 ≤ g * (D i * (1 - T i * en n T h i))
  field_simp; /-> ⊢ κ * T i * mg n T h * (1 - T i) ^ 2 ≤ (1 - T i * en n T h i) * (mg n T h + g) * D i -/ linarith

lemma tor_int {S D : Fin 3 → ℝ} {κ} (hS : Adm S) (e : T = S + D) (d0 : 0 ≤ D) (k0 : 0 < κ) (g0 : 0 < h) (hχ : κ ≤ chi n S * h ^ 2)
    (hD : ∀ i, κ * T i * (1 - S i) ^ 2 ≤ D i * (1 - T i * en n T h i)) : 2 * κ * (1 - mg n T h ^ 2) ≤ (mg n T h + h) ^ 2 := by
  have a (s) (k : s ∈ Set.Icc (0 : ℝ) 1) : Adm (S + s • D) ∧ (0 ≤ s * h ∧ s * h < 1) ∧ S ≤ S + s • D ∧ S + s • D ≤ T ∧ s * h ≤ h := by
    have a : S ≤ S + s • D := by simpa using smul_nonneg k.1 d0
    have b : S + s • D ≤ T := by simpa [e] using smul_le_of_le_one_left d0 k.2
    have c := mul_le_of_le_one_left hh.1 k.2
    --> c : s * h ≤ h
    exact ⟨fun i => ⟨(hS i).1.trans_le (a i), (b i).trans_lt (hT i).2⟩, ⟨mul_nonneg k.1 hh.1, c.trans_lt hh.2⟩, a, b, c⟩
  have d (s k) := ((EE_deriv (GG n) ((a s k).1.ferro n (a s k).2.1) (p := fun s => tt n (S + s • D) (s * h)) (d := tt n D h) (s := s) rfl
    (by rintro ⟨_, _ | i⟩; exacts [hasDerivAt_mul_const _, (hasDerivAt_mul_const _).const_add _]) (sp (some 0) * sp none)).add_const h).pow 2
  --> d : ∀ s ∈ Set.Icc 0 1, HasDerivAt ((fun x => (EE (GG n) (tt n (S + x • D) (x * h))) (sp (some 0) * sp none) + h) ^ 2) (↑2 * ((EE (GG n) (tt n (S + s • D) (s * h))) (sp (some 0) * sp none) + h) ^ (2 - 1) * ∑ e, tt n D h e / (1 - tt n (S + s • D) (s * h) e ^ 2) * cov (GG n) (tt n (S + s • D) (s * h)) (sp (some 0) * sp none) (bond (GG n) e)) s
  obtain ⟨s, k, m⟩ := exists_hasDerivAt_eq_slope _ _ one_pos (HasDerivAt.continuousOn d) fun s k => d s (Set.Ioo_subset_Icc_self k)
  --> s : ℝ;  k : s ∈ Set.Ioo 0 1
  --> m : ↑2 * ((EE (GG n) (tt n (S + s • D) (s * h))) (sp (some 0) * sp none) + h) ^ (2 - 1) * ∑ e, tt n D h e / (1 - tt n (S + s • D) (s * h) e ^ 2) * cov (GG n) (tt n (S + s • D) (s * h)) (sp (some 0) * sp none) (bond (GG n) e) = (((fun x => (EE (GG n) (tt n (S + x • D) (x * h))) (sp (some 0) * sp none) + h) ^ 2) 1 - ((fun x => (EE (GG n) (tt n (S + x • D) (x * h))) (sp (some 0) * sp none) + h) ^ 2) 0) / (1 - 0)
  obtain ⟨a1, a2, a3, a4, a5⟩ := a s (Set.Ioo_subset_Icc_self k)
  --> a1 : Adm (S + s • D);  a2 : 0 ≤ s * h ∧ s * h < 1;  a3 : S ≤ S + s • D;  a4 : S + s • D ≤ T
  --> a5 : s * h ≤ h
  have l (x y) := EE_mono (GG n) (a1.ferro n a2) (hT.ferro n hh) (tt_le n hT hh a4 a5) (.two x y)
  --> l : ∀ (x y : Option (TT n)), (EE (GG n) (tt n (S + s • D) (s * h))) (sp x * sp y) ≤ (EE (GG n) (tt n T h)) (sp x * sp y)
  simp only [← mg.eq_1, Pi.pow_apply, one_smul, one_mul, ← e, sub_zero, div_one, Nat.reduceSub, pow_one] at m
  --> m : ↑2 * (mg n (S + s • D) (s * h) + h) * … = (mg n T h + h) ^ 2 - (mg n (S + 0 • D) (0 * h) + h) ^ 2
  clear d a
  generalize S + s • D = R at *
  --> R : Fin 3 → ℝ;  a1 : Adm R;  a3 : S ≤ R;  a4 : R ≤ T
  --> l : ∀ (x y : Option (TT n)), (EE (GG n) (tt n R (s * h))) (sp x * sp y) ≤ (EE (GG n) (tt n T h)) (sp x * sp y)
  --> m : ↑2 * (mg n R (s * h) + h) * ∑ e, tt n D h e / (1 - tt n R (s * h) e ^ 2) * cov (GG n) (tt n R (s * h)) (sp (some 0) * sp none) (bond (GG n) e) = …
  have := tor_dct n a1 a2 (D := D) hS a3 k0 g0 hχ fun i => by
    --> i : Fin 3  ⊢ κ * R i * (1 - R i) ^ 2 ≤ D i * (1 - R i * en n R (s * h) i)
    have := (hT i).1; have := sub_pos.2 (a1 i).2; have : 0 ≤ D i := d0 i
    refine le_trans ?_ ((hD i).trans ?_) <;> gcongr
    --> ⊢ R i ≤ T i
    exacts [a4 i, a3 i, gks1 _ (a1.ferro n a2) (.two ..), a4 i, l ..]
  --> this : κ * (1 - mg n R (s * h) ^ 2) ≤ (mg n R (s * h) + h) * ∑ e, tt n D h e / (1 - tt n R (s * h) e ^ 2) * cov (GG n) (tt n R (s * h)) (sp (some 0) * sp none) (bond (GG n) e)
  have m0 := mg_pos n a1 a2
  --> m0 : 0 ≤ mg n R (s * h)
  nth_grw 1 [← show mg n R (s * h) ≤ mg n T h from l ..]
  --> ⊢ 2 * κ * (1 - mg n R (s * h) ^ 2) ≤ (mg n T h + h) ^ 2
  push_cast at m
  --> m : 2 * (mg n R (s * h) + h) * … = …
  linarith [sq_nonneg (mg n (S + (0 : ℝ) • D) (0 * h) + h)]
end

def Gin (ω : Obs Site →ₗ[ℝ] ℝ) := ∀ x y z, ω (sp 0) * (ω (sp y * sp z) + ω (sp x * sp z) - ω (sp x * sp y)) ≤ ω (sp x * (sp y * sp z))

theorem lower_of {b κ M} {T D : Fin 3 → ℝ} (hb : b ≤ 1) (hT : Adm T) (hS : Adm (th b)) (e : T = th b + D) (d0 : 0 ≤ D) (k0 : 0 < κ)
    (hM : M ^ 2 * (1 + 2 * κ) < 2 * κ)
    (H : ∀ ω, St T ω → Gin ω → ω (sp 0) ≤ M ∧ ∀ i, κ * T i * (1 - th b i) ^ 2 < D i * (1 - T i * GF ω (uv i))) : Lower b := by
  refine le_csInf (by simp) ?_
  --> ⊢ ∀ b_1 ∈ insert 1 {β | 0 ≤ β ∧ Ordered β}, b ≤ b_1
  rintro β (rfl | ⟨h0, o⟩)
  --> ⊢ b ≤ 1
  · exact hb
  --> β : ℝ;  h0 : 0 ≤ β;  o : Ordered β  ⊢ b ≤ β
  by_contra! hβ
  --> hβ : β < b  ⊢ False
  obtain ⟨h, -, h1, h2⟩ := exists_seq_strictAnti_tendsto' (one_pos (α := ℝ))
  --> h : ℕ → ℝ;  h1 : ∀ (n : ℕ), h n ∈ Set.Ioo 0 1;  h2 : Tendsto h atTop (𝓝 0)
  have hh : Ferro h := fun k => (h1 k).imp_left le_of_lt
  choose N n1 n2 using fun k => ((eventually_ge_atTop k).and (chi_big h0 hβ o (κ / h k ^ 2))).exists
  --> N : ℕ → ℕ;  n1 : ∀ (k : ℕ), k ≤ N k
  --> n2 : ∀ (k : ℕ), κ / h k ^ 2 ≤ (EE (lat (pr (sz (N k)))) (hom (th b))) (sp 0 * lin 1)
  have L {F} := Lim_to (F := F) fun k => TW_prb (N k) hT (hh k) (.inr rfl)
  --> L : ∀ {F : Cfg Site → ℝ}, Continuous F → Tendsto (fun x => (TW (N x) T (h x) 1) F) UF (𝓝 ((Lim fun k => TW (N k) T (h k) 1) F))
  have L1 := L (cont_sp 0)
  --> L1 : Tendsto (fun x => (TW (N x) T (h x) 1) fun σ => sp 0 σ) UF (𝓝 ((Lim fun k => TW (N k) T (h k) 1) fun σ => sp 0 σ))
  have L2 (x y) := L (F := sp x * sp y) (by fun_prop)
  --> L2 : ∀ (x y : Site), Tendsto (fun x_1 => (TW (N x_1) T (h x_1) 1) (sp x * sp y)) UF (𝓝 ((Lim fun k => TW (N k) T (h k) 1) (sp x * sp y)))
  obtain ⟨a, c⟩ := H _ (St.limw hT (.inr rfl) (tendsto_atTop_mono n1 tendsto_id) hh h2) fun x y z =>
    le_of_tendsto_of_tendsto' (L1.mul (((L2 y z).add (L2 x z)).sub (L2 x y))) (L (by fun_prop)) fun k => TW_gin _ hT (hh k) ..
  --> a : (Lim fun k => TW (N k) T (h k) 1) (sp 0) ≤ M
  --> c : ∀ (i : Fin 3), κ * T i * (1 - th b i) ^ 2 < D i * (1 - T i * GF (Lim fun k => TW (N k) T (h k) 1) (uv i))
  generalize Lim _ (sp 0) = m at a L1
  --> m : ℝ
  simp only [TW_one] at L1
  --> L1 : Tendsto (fun x => mg (N x) T (h x)) UF (𝓝 ((Lim fun k => TW (N k) T (h k) 1) fun σ => sp 0 σ))
  have m0 := ge_of_tendsto' L1 fun k => mg_pos _ hT (hh k)
  --> m0 : 0 ≤ (Lim fun k => TW (N k) T (h k) 1) fun σ => sp 0 σ
  have := le_of_tendsto_of_tendsto (((L1.pow 2).const_sub 1).const_mul (2 * κ)) ((L1.add (h2.mono_left UF_le)).pow 2) (by
    --> ⊢ (fun x => 2 * κ * (1 - mg (N x) T (h x) ^ 2)) ≤ᶠ[UF] fun x => (mg (N x) T (h x) + h x) ^ 2
    filter_upwards [eventually_all.2 fun i => ((((L2 0 (uv i)).const_mul _).const_sub _).const_mul _).eventually_const_le (c i)] with k hk
    --> k : ℕ
    --> hk : ∀ (i : Fin 3), κ * T i * (1 - th b i) ^ 2 ≤ D i * (1 - T i * (TW (N k) T (h k) 1) (sp 0 * sp (uv i)))
    --> ⊢ 2 * κ * (1 - mg (N k) T (h k) ^ 2) ≤ (mg (N k) T (h k) + h k) ^ 2
    refine tor_int _ hT (hh k) hS e d0 k0 (h1 k).1 ((div_le_iff₀ (pow_pos (h1 k).1 2)).1 ((n2 k).trans (le_chi _ hS))) ?_
    --> ⊢ ∀ (i : Fin 3), κ * T i * (1 - th b i) ^ 2 ≤ D i * (1 - T i * en (N k) T (h k) i)
    simpa [TW_two, en, bond, GG] using hk)
  --> this : 2 * κ * (1 - ((Lim fun k => TW (N k) T (h k) 1) fun σ => sp 0 σ) ^ 2) ≤ (((Lim fun k => TW (N k) T (h k) 1) fun σ => sp 0 σ) + 0) ^ 2
  grw [← a] at hM
  --> hM : (Lim fun k => TW (N k) T (h k) 1) (sp 0) ^ 2 * (1 + 2 * κ) < 2 * κ
  linarith

open Numerics in
lemma gin_cert (F : Facts) {ω} (h : St TN ω) (g : Gin ω) : (∀ i : Fin 3, GF ω (uv i) ≤ OB i + RES i) ∧ (0 < SL → ω (sp 0) ≤ MB) := by
  have c := @local_cert _ F h
  --> c : ∀ {t : ℕ}, t < 6 → (∑ u ∈ range NQ, FC t u * GF ω fun x => ↑(dg FD u ↑x)) + (∑ c, FE t ↑c * GF ω (uv c) + FE t 3 * ω (sp 0) + FE t 4) + ∑ j ∈ range (PAR 12), ∑ r ∈ range 4, FG t j r * ω (gw j r) ≤ RES t
  have s (n) : sw (n + 1) = sp (dec (n + 1)) := rfl
  refine ⟨fun i => ?_, fun p => ?_⟩
  --> i : Fin 3  ⊢ GF ω (uv i) ≤ OB ↑i + RES ↑i
  · have := @c i (by omega)
    --> this : (∑ u ∈ range NQ, FC (↑i) u * GF ω fun x => ↑(dg FD u ↑x)) + (∑ c, FE ↑i ↑c * GF ω (uv c) + FE (↑i) 3 * ω (sp 0) + FE (↑i) 4) + ∑ j ∈ range (PAR 12), ∑ r ∈ range 4, FG (↑i) j r * ω (gw j r) ≤ RES ↑i
    fin_cases i <;> simp [FC, FE, FG, Fin.sum_univ_three] at this ⊢ <;> linarith
  --> p : 0 < SL  ⊢ ω (sp 0) ≤ MB
  have a := @c 3 (by simp)
  --> a : (∑ u ∈ range NQ, FC 3 u * GF ω fun x => ↑(dg FD u ↑x)) + (∑ c, FE 3 ↑c * GF ω (uv c) + FE 3 3 * ω (sp 0) + FE 3 4) + ∑ j ∈ range (PAR 12), ∑ r ∈ range 4, FG 3 j r * ω (gw j r) ≤ RES 3
  have b := @c 5 (by simp)
  --> b : (∑ u ∈ range NQ, FC 5 u * GF ω fun x => ↑(dg FD u ↑x)) + (∑ c, FE 5 ↑c * GF ω (uv c) + FE 5 3 * ω (sp 0) + FE 5 4) + ∑ j ∈ range (PAR 12), ∑ r ∈ range 4, FG 5 j r * ω (gw j r) ≤ RES 5
  grw [← sum_le_sum (f := fun j => (SC 3 - ω (sp 0)) * ∑ r ∈ range 4, FG 5 j r * ω (gw j r)) (s := range (PAR 12))
    (g := fun j => ∑ r ∈ range 4, FG 3 j r * ω (gw j r)) fun j _ => by
    --> j : ℕ;  x✝ : j ∈ range (PAR 12)
    --> ⊢ (SC 3 - ω (sp 0)) * ∑ r ∈ range 4, FG 5 j r * ω (gw j r) ≤ ∑ r ∈ range 4, FG 3 j r * ω (gw j r)
    simp [sum_range_succ, FG, gw, prod_range_succ, st3, s, sgn, show sw 0 = 1 from rfl, mul_assoc]
    grw [← g _ _ _]; linarith, ← mul_sum] at a
  --> a : … + (SC 3 - ω (sp 0)) * ∑ i ∈ range (PAR 12), ∑ r ∈ range 4, FG 5 i r * ω (gw i r) ≤ RES 3
  generalize ∑ j ∈ range (PAR 12), (_ : ℝ) = L at a b
  --> L : ℝ;  a : … + (SC 3 - ω (sp 0)) * L ≤ RES 3;  b : … + L ≤ RES 5
  simp [FC, FE, Fin.sum_univ_three] at a b
  --> a : (1 - SC 4) * ω (sp 0) + (SC 3 * SC 4 - OB 3) + (SC 3 - ω (sp 0)) * L ≤ RES 3
  --> b : L ≤ OB 5 + RES 5
  rw [MB, ← sub_le_iff_le_add', le_div_iff₀ p, le_max_iff]
  --> ⊢ (ω (sp 0) - SC 3) * SL ≤ OB 3 + RES 3 - SC 3 ∨ (ω (sp 0) - SC 3) * SL ≤ 0
  rw [SL] at *
  --> p : 0 < 1 - (OB 5 + RES 5) - SC 4
  --> ⊢ (ω (sp 0) - SC 3) * (1 - (OB 5 + RES 5) - SC 4) ≤ OB 3 + RES 3 - SC 3 ∨ (ω (sp 0) - SC 3) * (1 - (OB 5 + RES 5) - SC 4) ≤ 0
  exact (le_total (SC 3) (ω (sp 0))).imp (fun _ => by nlinarith) fun _ => by nlinarith

end
end Is

end

section -- S.Lo


/-! The lower bound. -/
open Problem Numerics Is
theorem main : Facts → Lower (0.297296) := fun F => by
  --> ⊢ Lower 0.297296
  obtain ⟨a, b, c, d⟩ := F.2.2.2.2.2.2.1
  --> a : 0 < SC 2;  b : 0 < SL;  c : MB ^ 2 * (1 + 2 * SC 2) < 2 * SC 2
  --> d : ∀ a < 3, 0 < T1 a ∧ 0 < DT a ∧ SC 2 * TH a * (1 - T1 a) ^ 2 < DT a * (1 - TH a * (OB a + RES a))
  have e (i) : th (0.297296) i = T1 i := by rw [T1, th, tanh_eq]; /-> ⊢ 1 - 2 / (Real.exp (2 * (0.297296 * coupling i)) + 1) = 1 - 2 / (Real.exp (2 * (0.297296 * (↑(4 - ↑i) / 4))) + 1) -/ fin_cases i <;> norm_num [coupling]
  refine lower_of (D := (DT ·)) (by norm_num) (TN_adm F) (fun i => ⟨e i ▸ (d i i.2).1, Real.tanh_lt_one _⟩)
    (funext fun i => by simp [e, TN, TH]) (fun i => (d i i.2).2.1.le) a c fun ω h g => ⟨(gin_cert F h g).2 b, fun i => ?_⟩
  --> ω : (Cfg Site → ℝ) →ₗ[ℝ] ℝ;  h : St TN ω;  g : Gin ω;  i : Fin 3
  --> ⊢ SC 2 * TN i * (1 - th 0.297296 i) ^ 2 < DT ↑i * (1 - TN i * GF ω (uv i))
  obtain ⟨-, _, k⟩ := d i i.2
  --> left✝ : 0 < DT ↑i;  k : SC 2 * TH ↑i * (1 - T1 ↑i) ^ 2 < DT ↑i * (1 - TH ↑i * (OB ↑i + RES ↑i))
  have := (TN_adm F i).1
  --> this : 0 < TN i
  grw [e, (gin_cert F h g).1]; /-> ⊢ SC 2 * TN i * (1 - T1 ↑i) ^ 2 < DT ↑i * (1 - TN i * (OB ↑i + RES ↑i)) -/ exact k

end
```

## Numerical facts for the upper bound

These assertions were checked in ball arithmetic. The proof assumes them, as the proposition `Facts` about exact real numbers, with their definitions in the namespace `Numerics`. A body of `...` stands for an array in the certificate.

```python
# Left out here: 276 repetitive lines, which define OB, SC, DT, GS, GZ, BT, AX, LEN, OP, DS, DL, DC and more.

assert RES(4)<OB(4) and all(DT(a)==0 for a in range(3))
SL = 1-(OB(5)+RES(5))-SC(4)
MB = SC(3)+max(OB(3)+RES(3)-SC(3),0)/SL
```

The certificate's arrays, by value or by size: OB = [0.0, 0.0, 0.0, 0.0, 8.458022622261034e-05, 0.0]; SC = [1.8189894035458565e-12, 8.470329472543003e-22, 0.0, 0.0, 0.0]; DT = [0.0, 0.0, 0.0]; GS = [[0, 0, 0]]; GZ = [0.0]; BT = [4, 4, 4, 4, 4, 4]; AX = [0, 0, 1, 1, 2, 2]; LEN: 6 × 193; OP: 6 × 193 × 8 × 3; DS: 593 × 24; DL: 593; DC: 593 × 64; DG: 593; FB: 15 × 643; CC: 4 × 8 × 8 × 15; UU: 4 × 8 × 1285; ZI: 80 × 512; ZR: 80; ZD: 6 × 7027652; AA = [2.1538705301104355, 1.556996913291946, 1.0]; SG: 1454; PM: 1454 × 3; EX: 1336; PAR = [6, 193, 593, 8, 15, 9, 1285, 643, 1453, 8000, 7027652, 1336, 1].

The calls to `show` printed:

```text
1.000000000000000000000000
1.000000000000000000000000
1.000000000000000000000000
1.000000000000000000000000
[5.920179821015348560389358e-5 +/- 8.79e-26]
0
```

## Proof for the upper bound

What is the same as in the lower bound's proof, or nearly so, is left out.

```lean
-- Left out here: 230 repetitive declarations (Cfg, sg, sg_one, …, TN_adm).
section
namespace Is
noncomputable section
open Finset hiding box
open Problem Function Filter Topology
abbrev KS := Fin 3 → Circle
def cs (r : ℤ) (z : Circle) : ℝ := ((z ^ r : Circle) : ℂ).re
@[fun_prop] lemma cont_cs (r) : Continuous (cs r) := Complex.continuous_re.comp (continuous_subtype_val.comp (continuous_zpow r))
lemma cs_eq (r z) : cs r z = Real.cos (r * Complex.arg z) := by
  conv_lhs => rw [cs, ← Circle.exp_arg z, ← Circle.exp_zsmul, Circle.coe_exp, Complex.exp_ofReal_mul_I_re, zsmul_eq_mul]
@[simp] lemma cs_zero : cs 0 = 1 := by ext; /-> x✝ : Circle  ⊢ cs 0 x✝ = 1 x✝ -/ simp [cs_eq]
@[simp] lemma cs_neg (r) : cs (-r) = cs r := by ext; /-> x✝ : Circle  ⊢ cs (-r) x✝ = cs r x✝ -/ simp [cs_eq]
lemma cs_abs (r z) : |cs r z| ≤ 1 := cs_eq r z ▸ Real.abs_cos_le_one _
def xx (z : Circle) := 1 - cs 1 z
@[fun_prop] lemma cont_xx : Continuous xx := by unfold xx; /-> ⊢ Continuous fun z => 1 - cs 1 z -/ fun_prop
lemma xx_pos (z) : 0 ≤ xx z := sub_nonneg.2 (le_of_abs_le (cs_abs ..))

variable (n : ℕ) (T : Fin 3 → ℝ)
def kz (k : TT n) : KS := fun i => ZMod.toCircle (k i)
def ch (k x : TT n) : ℂ := ∏ i, ZMod.stdAddChar (k i * x i)
def gg (x : TT n) := EE (GG n) (tt n T 0) (sp (some 0) * sp (some x))
def mu (k : TT n) := (∑ x, (ch n k x).re * gg n T x) / sz n ^ 3
def atoms {ι X : Type} [Fintype ι] (w : ι → ℝ) (x : ι → X) : (X → ℝ) →ₗ[ℝ] ℝ := ∑ k, w k • LinearMap.proj (x k)
@[simp] lemma atoms_apply {ι X : Type} [Fintype ι] (w : ι → ℝ) (x : ι → X) (f) : atoms w x f = ∑ k, w k * f (x k) := by simp [atoms]
lemma atoms_prb {ι X : Type} [Fintype ι] [TopologicalSpace X] {w : ι → ℝ} (x : ι → X) (h : ∀ k, 0 ≤ w k) (e : ∑ k, w k = 1) : Prb (atoms w x) :=
  ⟨by simpa, fun F _ k => by simpa using sum_nonneg fun i _ => mul_nonneg (h i) (k _)⟩
def L1 := Lim fun n => atoms (fun _ : ZMod (sz n) => (sz n)⁻¹) ZMod.toCircle
def L3 := Lim fun n => atoms (fun _ => (sz n ^ 3)⁻¹) (kz n)
def Gam := Lim fun n => atoms (mu n T) (kz n)
def om := Lim fun n => TE n T 0
def rs (ω : Obs Site →ₗ[ℝ] ℝ) (i : Fin 3) := T i + (T i)⁻¹ - 2 * ω (sp 0 * sp (uv i))

lemma sz_pos : (0 : ℝ) < sz n := Nat.cast_pos.2 (NeZero.pos _)
lemma L1_prb : Prb (atoms (fun _ : ZMod (sz n) => (sz n)⁻¹) ZMod.toCircle) := atoms_prb _ (by simp) (by simp)
lemma L3_prb : Prb (atoms (fun _ => (sz n ^ 3)⁻¹) (kz n)) := atoms_prb _ (by simp) (by simp)
lemma L3_prod (f : Fin 3 → Circle → ℝ) (h : ∀ i, Continuous (f i)) : L3 (fun k => ∏ i, f i (k i)) = ∏ i, L1 (f i) :=
  Lim_eq ((tendsto_finsetProd _ fun i _ => Lim_to L1_prb (h i)).congr fun n => by
    --> ⊢ ∏ c, (atoms (fun x => (↑(sz n))⁻¹) ⇑ZMod.toCircle) (f c) = (atoms (fun x => (↑(sz n) ^ 3)⁻¹) (kz n)) fun k => ∏ i, f i (k i)
    simp [prod_univ_sum, prod_mul_distrib, kz])
lemma char_sum (x : ZMod (sz n)) : ∑ k, ZMod.stdAddChar (k * x) = if x = 0 then (sz n : ℂ) else 0 := by
  simpa using AddChar.sum_mulShift x (ZMod.isPrimitive_stdAddChar _)
lemma char_int (k : ZMod (sz n)) (r : ℤ) : ZMod.stdAddChar (k * (r : ZMod (sz n))) = (ZMod.toCircle k ^ r : Circle) := by
  rw [mul_comm, ← zsmul_eq_mul, ← AddChar.map_zsmul_eq_zpow]; /-> ⊢ ZMod.stdAddChar (r • k) = ↑(ZMod.toCircle (r • k)) -/ rfl
lemma L1_cs (r) : L1 (cs r) = if r = 0 then 1 else 0 := by
  refine Lim_eq (tendsto_const_nhds.congr' (UF_le ((ev_inj {fun _ => r, 0}).mono fun n h => ?_)))
  --> n : ℕ;  h : {fun x => r, 0} ⊆ box n ∧ Set.InjOn ⇑(pr (sz n)) ↑{fun x => r, 0}
  --> ⊢ (if r = 0 then 1 else 0) = (fun x => (atoms (fun x_1 => (↑(sz x))⁻¹) ⇑ZMod.toCircle) (cs r)) n
  have : (r : ZMod (sz n)) = 0 ↔ r = 0 := ⟨fun e => congrFun (@h.2 (fun _ => r) (by simp) 0 (by simp) (by ext; simp [pr_apply, e])) 0, by simp +contextual⟩
  simp only [atoms_apply, cs, ← char_int, ← mul_sum, ← Complex.re_sum, char_sum, this]
  --> ⊢ (if r = 0 then 1 else 0) = (↑(sz n))⁻¹ * (if r = 0 then ↑(sz n) else 0).re
  split_ifs <;> simp

lemma ch_add (k x y) : ch n k (x + y) = ch n k x * ch n k y := by simp [ch, mul_add, AddChar.map_add_eq_mul, prod_mul_distrib]
lemma ch_neg (k x) : ch n k (-x) = starRingEnd ℂ (ch n k x) := by simp [ch, AddChar.map_neg_eq_conj]
@[simp] lemma ch_zero (k) : ch n k 0 = 1 := by simp [ch]
lemma ch_sub (k x y) : (ch n k (y - x)).re = (ch n k x).re * (ch n k y).re + (ch n k x).im * (ch n k y).im := by
  simp [sub_eq_neg_add y, ch_add, ch_neg]
lemma ch_sum (x) : ∑ k, (ch n k x).re = if x = 0 then (sz n : ℝ) ^ 3 else 0 := by
  simp only [← Complex.re_sum, ch, ← Fintype.prod_sum fun i k => ZMod.stdAddChar (k * x i), char_sum, prod_ite_zero]
  --> ⊢ (if ∀ i ∈ univ, x i = 0 then ∏ i, ↑(sz n) else 0).re = if x = 0 then ↑(sz n) ^ 3 else 0
  simp [funext_iff, apply_ite Complex.re, pow_succ]

lemma gg_aff (s x) : gg n T (aff s 0 x) = gg n T x := by
  rw [gg, gg, ← tor_aff n T 0 s 0 (_ * sp (some x))]; /-> ⊢ (EE (GG n) (tt n T 0)) (sp (some 0) * sp (some (aff s 0 x))) = (EE (GG n) (tt n T 0)) ((rl (Option.map (aff s 0))) (sp (some 0) * sp (some x))) -/ simp [show aff s 0 (0 : TT n) = 0 by ext; /-> x✝ : Fin 3  ⊢ aff s 0 0 x✝ = 0 x✝ -/ simp [aff]]
@[simp] lemma aff_sub {R : Type} [AddCommGroup R] (v x : Fin 3 → R) : aff (fun _ => true) v x = v - x := rfl
lemma gg_sub (x y) : EE (GG n) (tt n T 0) (sp (some x) * sp (some y)) = gg n T (y - x) := by
  rw [gg, ← tor_aff n T 0 (fun _ => false) x (sp (some 0) * _)]; /-> ⊢ … = (EE (GG n) (tt n T 0)) ((rl (Option.map (aff (fun x => false) x))) (sp (some 0) * sp (some (y - x)))) -/ simp

def fld (f : TT n → ℝ) : Obs (Option (TT n)) := ∑ x, f x • sp (some x)
lemma mu_eq (k) : EE (GG n) (tt n T 0) (fld n (fun x => (ch n k x).re) ^ 2) +
    EE (GG n) (tt n T 0) (fld n (fun x => (ch n k x).im) ^ 2) = sz n ^ 6 * mu n T k := by
  trans ∑ x, ∑ y, (ch n k (y - x)).re * gg n T (y - x)
  --> ⊢ … = ∑ x, ∑ y, (ch n k (y - x)).re * gg n T (y - x)
  · simp only [sq, fld, sum_mul_sum, map_sum, ← sum_add_distrib]
    --> ⊢ ∑ x, ∑ x_1, ((EE (GG n) (tt n T 0)) ((ch n k x).re • sp (some x) * (ch n k x_1).re • sp (some x_1)) + (EE (GG n) (tt n T 0)) ((ch n k x).im • sp (some x) * (ch n k x_1).im • sp (some x_1))) = …
    congr! 2; simp [gg_sub, ch_sub]; /-> a✝¹ : x✝¹ ∈ univ;  a✝ : x✝ ∈ univ  ⊢ (ch n k x✝).re * ((ch n k x✝¹).re * gg n T (x✝ - x✝¹)) + (ch n k x✝).im * ((ch n k x✝¹).im * gg n T (x✝ - x✝¹)) = ((ch n k x✝¹).re * (ch n k x✝).re + (ch n k x✝¹).im * (ch n k x✝).im) * gg n T (x✝ - x✝¹) -/ ring
  --> ⊢ ∑ x, ∑ y, (ch n k (y - x)).re * gg n T (y - x) = ↑(sz n) ^ 6 * mu n T k
  rw [sum_congr rfl fun x _ => Fintype.sum_equiv (.subRight x) (fun y => (ch n k (y - x)).re * gg n T (y - x)) (fun y => (ch n k y).re * gg n T y) fun _ => rfl]
  --> ⊢ ∑ x, ∑ x, (ch n k x).re * gg n T x = ↑(sz n) ^ 6 * mu n T k
  have := sz_pos n
  --> this : 0 < ↑(sz n)
  simp [mu]; /-> ⊢ ↑(sz n) ^ 3 * ∑ x, (ch n k x).re * gg n T x = ↑(sz n) ^ 6 * ((∑ x, (ch n k x).re * gg n T x) / ↑(sz n) ^ 3) -/ field_simp

lemma mu_inv (y) : ∑ k, mu n T k * (ch n k y).re = gg n T y := by
  trans (∑ x, (∑ k, (ch n k (x + y)).re + ∑ k, (ch n k (x - y)).re) * gg n T x) / 2 / sz n ^ 3
  --> ⊢ ∑ k, mu n T k * (ch n k y).re = (∑ x, (∑ k, (ch n k (x + y)).re + ∑ k, (ch n k (x - y)).re) * gg n T x) / 2 / ↑(sz n) ^ 3
  · simp only [mu, ← sum_add_distrib, sum_mul, sum_div]
    --> ⊢ ∑ x, ∑ i, (ch n x i).re * gg n T i / ↑(sz n) ^ 3 * (ch n x y).re = ∑ x, ∑ i, ((ch n i (x + y)).re + (ch n i (x - y)).re) * gg n T x / 2 / ↑(sz n) ^ 3
    rw [sum_comm]; congr! 2; simp [ch_sub, ch_add]; /-> a✝¹ : x✝¹ ∈ univ;  a✝ : x✝ ∈ univ  ⊢ (ch n x✝ x✝¹).re * gg n T x✝¹ / ↑(sz n) ^ 3 * (ch n x✝ y).re = ((ch n x✝ x✝¹).re * (ch n x✝ y).re - (ch n x✝ x✝¹).im * (ch n x✝ y).im + ((ch n x✝ y).re * (ch n x✝ x✝¹).re + (ch n x✝ y).im * (ch n x✝ x✝¹).im)) * gg n T x✝¹ / 2 / ↑(sz n) ^ 3 -/ ring
  --> ⊢ (∑ x, (∑ k, (ch n k (x + y)).re + ∑ k, (ch n k (x - y)).re) * gg n T x) / 2 / ↑(sz n) ^ 3 = gg n T y
  have := sz_pos n
  --> this : 0 < ↑(sz n)
  simp [ch_sum, add_mul, sum_add_distrib, add_eq_zero_iff_eq_neg, sub_eq_zero, show gg n T (-y) = gg n T y by simpa using gg_aff n T (fun _ => true) y]
  --> ⊢ ↑(sz n) ^ 3 * gg n T y / ↑(sz n) ^ 3 = gg n T y
  field_simp

lemma mu_mom (r : Site) : ∑ k, mu n T k * ∏ i, cs (r i) (kz n k i) = TE n T 0 (sp 0 * sp r) := by
  have (k : TT n) : ∏ i, cs (r i) (kz n k i) = (∑ a, ∑ b, (ch n k (pr _ (aff ![false, a, b] 0 r))).re) / 4 := by
    have (r : Site) : (ch n k (pr _ r)).re = Real.cos (∑ i, r i * Complex.arg (kz n k i)) := by
      rw [← Complex.exp_ofReal_mul_I_re, Complex.ofReal_sum, sum_mul, Complex.exp_sum]
      --> ⊢ (ch n k ((pr (sz n)) r)).re = (∏ x, Complex.exp (↑(↑(r x) * (↑(kz n k x)).arg) * Complex.I)).re
      simp only [← Circle.coe_exp, ← zsmul_eq_mul, Circle.exp_zsmul, Circle.exp_arg, ch, pr_apply, char_int, kz]
    --> this : ∀ (r : Site), (ch n k ((pr (sz n)) r)).re = Real.cos (∑ i, ↑(r i) * (↑(kz n k i)).arg)
    simp [this, cs_eq, Fin.sum_univ_three, Fin.prod_univ_three, aff, Real.cos_add, Real.sin_add]; ring
  --> this : ∀ (k : TT n), ∏ i, cs (r i) (kz n k i) = (∑ a, ∑ b, (ch n k ((pr (sz n)) (aff ![false, a, b] 0 r))).re) / 4
  have e (s) : pr (sz n) (aff s 0 r) = aff s 0 (pr _ r) := by ext; /-> x✝ : Fin 3  ⊢ (pr (sz n)) (aff s 0 r) x✝ = aff s 0 ((pr (sz n)) r) x✝ -/ simp [aff, pr_apply]
  --> e : ∀ (s : Fin 3 → Bool), (pr (sz n)) (aff s 0 r) = aff s 0 ((pr (sz n)) r)
  simp only [this, Fintype.sum_bool, mul_div, ← sum_div, mul_add, sum_add_distrib, mu_inv, e, gg_aff]
  --> ⊢ (gg n T ((pr (sz n)) r) + gg n T ((pr (sz n)) r) + (gg n T ((pr (sz n)) r) + gg n T ((pr (sz n)) r))) / 4 = (TE n T 0) (sp 0 * sp r)
  simp [TE_def, gg]; /-> ⊢ ((EE (GG n) (tt n T 0)) (sp (some 0) * sp (some ((pr (sz n)) r))) + (EE (GG n) (tt n T 0)) (sp (some 0) * sp (some ((pr (sz n)) r))) + ((EE (GG n) (tt n T 0)) (sp (some 0) * sp (some ((pr (sz n)) r))) + (EE (GG n) (tt n T 0)) (sp (some 0) * sp (some ((pr (sz n)) r))))) / 4 = (EE (GG n) (tt n T 0)) (sp (some 0) * sp (some ((pr (sz n)) r))) -/ ring

variable {T} (hT : Adm T)
include hT
lemma mu_pos (k) : 0 ≤ mu n T k := by
  have (F : Obs _) := EE_nonneg (GG n) (hT.ferro n ⟨le_rfl, one_pos⟩) (F := F ^ 2) fun σ => sq_nonneg (F σ)
  --> this : ∀ (F : Cfg (Option (TT n)) → ℝ), 0 ≤ (EE (GG n) (tt n T 0)) (F ^ 2)
  exact nonneg_of_mul_nonneg_right (mu_eq n T k ▸ add_nonneg (this _) (this _)) (pow_pos (sz_pos n) 6)
lemma TE0_prb : Prb (TE n T 0) := TE_prb n hT (by simp)
lemma mu_prb : Prb (atoms (mu n T) (kz n)) := atoms_prb _ (mu_pos n hT) (by simpa [(TE0_prb n hT).one] using mu_mom n T 0)

lemma mu_ir (a : Fin 3 → ℝ) (k) : mu n T k * (∑ i, a i * xx (kz n k i)) ^ 2 ≤
    ∑ i, rs T (TE n T 0) i * (a i ^ 2 / 2) * ((sz n ^ 3 : ℝ)⁻¹ * xx (kz n k i)) := by
  have e (i) : xx (kz n k i) = 1 - (ch n k (pr _ (uv i))).re := by
    simp only [ch, pr_apply, char_int]; /-> ⊢ xx (kz n k i) = 1 - (∏ i_1, ↑(ZMod.toCircle (k i_1) ^ uv i i_1)).re -/ rw [Fintype.prod_eq_single i] <;> simp +contextual [uv, xx, cs, kz]
  --> e : ∀ (i : Fin 3), xx (kz n k i) = 1 - (ch n k ((pr (sz n)) (uv i))).re
  have key (f : TT n → ℝ) (h : ∀ x i, f (x + pr _ (uv i)) + f (x + -pr _ (uv i)) = 2 * (1 - xx (kz n k i)) * f x) :
      (2 * ∑ i, a i * xx (kz n k i)) ^ 2 * EE (GG n) (tt n T 0) (fld n f ^ 2) ≤
      ∑ i, ∑ x, rs T (TE n T 0) i * (a i * (f (x + pr _ (uv i)) - f x)) ^ 2 := by
    convert tor_dom n hT (fun e => e.2.elim 0 fun i => a i * (f (e.1 + pr _ (uv i)) - f e.1)) (by simp) using 1
    --> ⊢ … = (EE (GG n) (tt n T 0)) ((flow (GG n) fun e => e.2.elim 0 fun i => a i * (f (e.1 + (pr (sz n)) (uv i)) - f e.1)) ^ 2)
    · rw [← smul_eq_mul, ← map_smul, ← smul_pow]; congr 2
      --> ⊢ (2 * ∑ i, a i * xx (kz n k i)) • fld n f = flow (GG n) …
      simp [flow, Fintype.sum_prod_type_right, grd, GG, mul_sum, sum_smul]
      --> ⊢ ∑ i, (2 * (a i * xx (kz n k i))) • fld n f = ∑ i, ∑ x, (a i * (f (x + (pr (sz n)) (uv i)) - f x)) • (sp (some (x + (pr (sz n)) (uv i))) - sp (some x))
      congr! 1 with i
      --> i : Fin 3;  a✝ : i ∈ univ
      --> ⊢ (2 * (a i * xx (kz n k i))) • fld n f = ∑ x, (a i * (f (x + (pr (sz n)) (uv i)) - f x)) • (sp (some (x + (pr (sz n)) (uv i))) - sp (some x))
      simp only [smul_sub, sum_sub_distrib]
      --> ⊢ … = ∑ x, … • sp (some (x + (pr (sz n)) (uv i))) - ∑ x, (a i * (f (x + (pr (sz n)) (uv i)) - f x)) • sp (some x)
      rw [← (Equiv.addRight (-pr (sz n) (uv i))).bijective.sum_comp, ← sum_sub_distrib, fld, smul_sum]
      --> ⊢ ∑ x, (2 * (a i * xx (kz n k i))) • f x • sp (some x) = ∑ x, ((a i * (f ((Equiv.addRight (-(pr (sz n)) (uv i))) x + (pr (sz n)) (uv i)) - f ((Equiv.addRight (-(pr (sz n)) (uv i))) x))) • sp (some ((Equiv.addRight (-(pr (sz n)) (uv i))) x + (pr (sz n)) (uv i))) - …)
      congr! 1 with x; simp [eq_sub_of_add_eq (h x i)]; /-> x : TT n;  a✝ : x ∈ univ  ⊢ … = (a i * (f x - f (x + -(pr (sz n)) (uv i)))) • sp (some x) - (a i * (2 * (1 - xx (kz n k i)) * f x - f (x + -(pr (sz n)) (uv i)) - f x)) • sp (some x) -/ module
    --> ⊢ … = 1 * ∑ e, res (GG n) (tt n T 0) e * (e.2.elim 0 fun i => a i * (f (e.1 + (pr (sz n)) (uv i)) - f e.1)) ^ 2
    · simp [Fintype.sum_prod_type_right, res, bond, GG, gg_sub, rs, TE_def, tt]
  --> key : ∀ (f : TT n → ℝ), (∀ (x : TT n) (i : Fin 3), f (x + (pr (sz n)) (uv i)) + f (x + -(pr (sz n)) (uv i)) = 2 * (1 - xx (kz n k i)) * f x) → (2 * ∑ i, a i * xx (kz n k i)) ^ 2 * (EE (GG n) (tt n T 0)) (fld n f ^ 2) ≤ ∑ i, ∑ x, rs T (TE n T 0) i * (a i * (f (x + (pr (sz n)) (uv i)) - f x)) ^ 2
  have := add_le_add (key (fun x => (ch n k x).re) fun x i => by simp [ch_add, ch_neg, e]; /-> x : TT n;  i : Fin 3  ⊢ (ch n k x).re * (ch n k ((pr (sz n)) (uv i))).re + (ch n k x).re * (ch n k ((pr (sz n)) (uv i))).re = 2 * (ch n k ((pr (sz n)) (uv i))).re * (ch n k x).re -/ ring)
    (key (fun x => (ch n k x).im) fun x i => by simp [ch_add, ch_neg, e]; /-> x : TT n;  i : Fin 3  ⊢ (ch n k x).re * (ch n k ((pr (sz n)) (uv i))).im + (ch n k x).im * (ch n k ((pr (sz n)) (uv i))).re + (-((ch n k x).re * (ch n k ((pr (sz n)) (uv i))).im) + (ch n k x).im * (ch n k ((pr (sz n)) (uv i))).re) = 2 * (ch n k ((pr (sz n)) (uv i))).re * (ch n k x).im -/ ring)
  --> this : (2 * ∑ i, a i * xx (kz n k i)) ^ 2 * (EE (GG n) (tt n T 0)) ((fld n fun x => (ch n k x).re) ^ 2) + (2 * ∑ i, a i * xx (kz n k i)) ^ 2 * (EE (GG n) (tt n T 0)) ((fld n fun x => (ch n k x).im) ^ 2) ≤ ∑ i, ∑ x, rs T (TE n T 0) i * (a i * ((ch n k (x + (pr (sz n)) (uv i))).re - (ch n k x).re)) ^ 2 + ∑ i, ∑ x, rs T (TE n T 0) i * (a i * ((ch n k (x + (pr (sz n)) (uv i))).im - (ch n k x).im)) ^ 2
  simp only [← mul_add, mu_eq, ← sum_add_distrib] at this
  --> this : (2 * ∑ i, a i * xx (kz n k i)) ^ 2 * (↑(sz n) ^ 6 * mu n T k) ≤ ∑ x, ∑ x_1, rs T (TE n T 0) x * ((a x * ((ch n k (x_1 + (pr (sz n)) (uv x))).re - (ch n k x_1).re)) ^ 2 + (a x * ((ch n k (x_1 + (pr (sz n)) (uv x))).im - (ch n k x_1).im)) ^ 2)
  have p := sz_pos n
  --> p : 0 < ↑(sz n)
  refine le_of_mul_le_mul_left (a := 4 * (sz n : ℝ) ^ 6) (le_of_eq_of_le (by ring) (this.trans_eq ?_)) (by positivity)
  --> ⊢ ∑ x, ∑ x_1, rs T (TE n T 0) x * ((a x * ((ch n k (x_1 + (pr (sz n)) (uv x))).re - (ch n k x_1).re)) ^ 2 + (a x * ((ch n k (x_1 + (pr (sz n)) (uv x))).im - (ch n k x_1).im)) ^ 2) = 4 * ↑(sz n) ^ 6 * …
  rw [mul_sum]; congr! 1 with i
  --> i : Fin 3;  a✝ : i ∈ univ
  --> ⊢ ∑ x, rs T (TE n T 0) i * ((a i * ((ch n k (x + (pr (sz n)) (uv i))).re - (ch n k x).re)) ^ 2 + (a i * ((ch n k (x + (pr (sz n)) (uv i))).im - (ch n k x).im)) ^ 2) = 4 * ↑(sz n) ^ 6 * (rs T (TE n T 0) i * (a i ^ 2 / 2) * ((↑(sz n) ^ 3)⁻¹ * xx (kz n k i)))
  rw [sum_eq_card_nsmul (b := rs T (TE n T 0) i * (a i ^ 2 * 2 * xx (kz n k i))) fun x _ => ?_]
  --> ⊢ #univ • (rs T (TE n T 0) i * (a i ^ 2 * 2 * xx (kz n k i))) = …
  · simp; field_simp; /-> ⊢ rs T (TE n T 0) i * a i ^ 2 * 2 ^ 2 * xx (kz n k i) = rs T (TE n T 0) i * a i ^ 2 * xx (kz n k i) * 4 -/ ring
  --> x : TT n;  x✝ : x ∈ univ  ⊢ … = rs T (TE n T 0) i * (a i ^ 2 * 2 * xx (kz n k i))
  have h1 := ch_sub n k x (x + pr _ (uv i))
  --> h1 : (ch n k (x + (pr (sz n)) (uv i) - x)).re = (ch n k x).re * (ch n k (x + (pr (sz n)) (uv i))).re + (ch n k x).im * (ch n k (x + (pr (sz n)) (uv i))).im
  have h2 (x) := ch_sub n k x x
  --> h2 : ∀ (x : TT n), (ch n k (x - x)).re = (ch n k x).re * (ch n k x).re + (ch n k x).im * (ch n k x).im
  simp at h1 h2
  --> h1 : (ch n k ((pr (sz n)) (uv i))).re = …
  --> h2 : ∀ (x : TT n), 1 = (ch n k x).re * (ch n k x).re + (ch n k x).im * (ch n k x).im
  congr 1; rw [e]; /-> ⊢ … + … = a i ^ 2 * 2 * (1 - (ch n k ((pr (sz n)) (uv i))).re) -/ linear_combination a i ^ 2 * (2 * h1 - h2 x - h2 (x + pr _ (uv i)))

lemma om_st : St T (om T) := St.lim hT tendsto_id (h := fun _ => 0) (by simp [Ferro]) tendsto_const_nhds
lemma Gam_prb : Prb (Gam T) := .lim (mu_prb · hT)
lemma Gam_mom (r : Site) : Gam T (fun k => ∏ i, cs (r i) (k i)) = om T (sp 0 * sp r) :=
  Lim_eq ((Lim_to (TE0_prb · hT) (by fun_prop)).congr (by simp [mu_mom]))
lemma Gam_ir (a : Fin 3 → ℝ) {f : KS → ℝ} (h : Continuous f) (h0 : ∀ k, 0 ≤ f k) :
    Gam T (fun k => (∑ i, a i * xx (k i)) ^ 2 * f k) ≤ ∑ i, rs T (om T) i * (a i ^ 2 / 2) * L3 fun k => xx (k i) * f k := by
  refine le_of_tendsto_of_tendsto' (Lim_to (mu_prb · hT) (by fun_prop)) (tendsto_finsetSum _ fun i _ =>
    ((((Lim_to (TE0_prb · hT) (by fun_prop)).const_mul _).const_sub _).mul_const _).mul (Lim_to L3_prb (by fun_prop))) fun n => ?_
  --> n : ℕ
  --> ⊢ ((atoms (mu n T) (kz n)) …) ≤ ∑ c, (T c + (T c)⁻¹ - 2 * (TE n T 0) (sp 0 * sp (uv c))) * (a c ^ 2 / 2) * (atoms (fun x => (↑(sz n) ^ 3)⁻¹) (kz n)) fun k => xx (k c) * f k
  simp only [atoms_apply, mul_sum]
  --> ⊢ ∑ k, mu n T k * ((∑ i, a i * xx (kz n k i)) ^ 2 * f (kz n k)) ≤ ∑ x, ∑ i, (T x + (T x)⁻¹ - 2 * (TE n T 0) (sp 0 * sp (uv x))) * (a x ^ 2 / 2) * ((↑(sz n) ^ 3)⁻¹ * (xx (kz n i x) * f (kz n i)))
  rw [sum_comm]; gcongr with k
  --> k : TT n;  a✝ : k ∈ univ  ⊢ … ≤ ∑ x, … * ((↑(sz n) ^ 3)⁻¹ * (xx (kz n k x) * f (kz n k)))
  grw [← mul_assoc, mu_ir n hT, sum_mul]
  --> ⊢ ∑ i, rs T (TE n T 0) i * (a i ^ 2 / 2) * ((↑(sz n) ^ 3)⁻¹ * xx (kz n k i)) * f (kz n k) ≤ …
  · simp only [mul_assoc]; /-> ⊢ ∑ x, rs T (TE n T 0) x * (a x ^ 2 / 2 * …) ≤ ∑ x, (T x + (T x)⁻¹ - 2 * (TE n T 0) (sp 0 * sp (uv x))) * (a x ^ 2 / 2 * ((↑(sz n) ^ 3)⁻¹ * (xx (kz n k x) * f (kz n k)))) -/ rfl
  --> ⊢ 0 ≤ f (kz n k)
  · apply h0

omit hT in
lemma shell_sum {u : ℝ} (hu : 0 < u) (f : Site → ℝ) (h : ∀ r, ∀ x ∉ box r, f x ≤ 1 / ((r + 1) ^ 2 * (1 + (u * (r + 1)) ^ 2))) :
    ∑ x ∈ box n, f x ≤ f 0 + 52 / u - 52 / u / (1 + u * n) := by
  induction n with
  --> ⊢ ∑ x ∈ box 0, f x ≤ f 0 + 52 / u - 52 / u / (1 + u * ↑0)
  | zero => simp [box]; /-> ⊢ (f fun i => 0) ≤ f 0 -/ rfl
  | succ n ih =>
    --> ih : ∑ x ∈ box n, f x ≤ f 0 + 52 / u - 52 / u / (1 + u * ↑n)
    --> ⊢ ∑ x ∈ box (n + 1), f x ≤ f 0 + 52 / u - 52 / u / (1 + u * ↑(n + 1))
    have s := bx_mono n.le_succ
    --> s : box n ⊆ box n.succ
    have c (n : ℕ) : #(box n) = (2 * n + 1) ^ 3 := by simp [box]; /-> ⊢ (↑n + 1 + ↑n).toNat = 2 * n + 1 -/ omega
    have : #(box (n + 1) \ box n) ≤ 26 * (n + 1) ^ 2 := by rw [card_sdiff_of_subset s, c, c]; simp; /-> ⊢ (2 * (n + 1) + 1) ^ 3 ≤ 26 * (n + 1) ^ 2 + (2 * n + 1) ^ 3 -/ linarith [n.zero_le, sq_nonneg n]
    grw [← sum_sdiff s, ih, sum_le_card_nsmul _ _ _ fun x hx => h n x (mem_sdiff.1 hx).2, nsmul_eq_mul, this]
    --> ⊢ ↑(26 * (n + 1) ^ 2) * (1 / ((↑n + 1) ^ 2 * (1 + (u * (↑n + 1)) ^ 2))) + (f 0 + 52 / u - 52 / u / (1 + u * ↑n)) ≤ …
    push_cast
    --> ⊢ 26 * (↑n + 1) ^ 2 * … + … ≤ f 0 + 52 / u - 52 / u / (1 + u * (↑n + 1))
    have : 26 / (1 + (u * (n + 1)) ^ 2) ≤ 52 / ((1 + u * n) * (1 + u * (n + 1))) := by
      rw [div_le_div_iff₀ (by positivity) (by positivity)]
      --> ⊢ 26 * ((1 + u * ↑n) * (1 + u * (↑n + 1))) ≤ 52 * (1 + (u * (↑n + 1)) ^ 2)
      linarith [sq_nonneg (1 - u * (n + 1)), show 0 ≤ u * u * (n + 1) by positivity]
    convert add_le_add_left this (f 0 + 52 / u - 52 / u / (1 + u * n)) using 1 <;> first | rfl | field_simp <;> ring

lemma mu_tail (h8 : ∀ i, T i + (T i)⁻¹ < 8) {s : ℝ} (hs : 0 < s) : ∑ k, mu n T k * (1 + s ^ 2 * ∑ i, xx (kz n k i))⁻¹ ≤ mu n T 0 + 33 / s := by
  have p := sz_pos n
  --> p : 0 < ↑(sz n)
  have q (k) : 0 ≤ ∑ i, xx (kz n k i) := sum_nonneg fun _ _ => xx_pos _
  have := shell_sum (n + 1) (div_pos hs p) (fun x => 1.6 * sz n * (mu n T (pr _ x) * (1 + s ^ 2 * ∑ i, xx (kz n (pr _ x) i))⁻¹) *
      if x ∈ box (n + 1) then 1 else 0) fun r x hx => by
    --> r : ℕ;  x : Site;  hx : x ∉ box r
    --> ⊢ (1.6 * ↑(sz n) * (mu n T ((pr (sz n)) x) * (1 + s ^ 2 * ∑ i, xx (kz n ((pr (sz n)) x) i))⁻¹) * if x ∈ box (n + 1) then 1 else 0) ≤ 1 / ((↑r + 1) ^ 2 * (1 + (s / ↑(sz n) * (↑r + 1)) ^ 2))
    split_ifs with m; swap; rw [mul_zero]; /-> m : x ∉ box (n + 1)  ⊢ 0 ≤ 1 / ((↑r + 1) ^ 2 * (1 + (s / ↑(sz n) * (↑r + 1)) ^ 2)) -/ positivity
    --> m : x ∈ box (n + 1)
    --> ⊢ 1.6 * ↑(sz n) * (mu n T ((pr (sz n)) x) * (1 + s ^ 2 * ∑ i, xx (kz n ((pr (sz n)) x) i))⁻¹) * 1 ≤ 1 / ((↑r + 1) ^ 2 * (1 + (s / ↑(sz n) * (↑r + 1)) ^ 2))
    obtain ⟨i, a, b⟩ : ∃ i, (r + 1 : ℝ) ≤ |(x i : ℝ)| ∧ 2 * |(x i : ℝ)| ≤ sz n := by
      rw [mem_bx] at hx m; norm_cast; rw [sz]; /-> hx : ¬∀ (i : Fin 3), -↑r ≤ x i ∧ x i ≤ ↑r;  m : ∀ (i : Fin 3), -↑(n + 1) ≤ x i ∧ x i ≤ ↑(n + 1)  ⊢ ∃ i, ↑(r + 1) ≤ |x i| ∧ 2 * |x i| ≤ ↑(2 * n + 2) -/ grind
    have h1 : 8 * ((r + 1) / sz n) ^ 2 ≤ ∑ i, xx (kz n (pr _ x) i) := by
      refine le_trans ?_ (single_le_sum (fun _ _ => xx_pos _) (mem_univ i))
      --> ⊢ 8 * ((↑r + 1) / ↑(sz n)) ^ 2 ≤ xx (kz n ((pr (sz n)) x) i)
      have : cs 1 (kz n (pr _ x) i) = Real.cos (Real.pi * (2 * x i / sz n)) := by
        rw [cs, zpow_one, kz, pr_apply, ZMod.toCircle_intCast, ← Complex.exp_ofReal_mul_I_re]; push_cast; /-> ⊢ (Complex.exp (2 * ↑Real.pi * Complex.I * ↑(x i) / ↑(sz n))).re = (Complex.exp (↑Real.pi * (2 * ↑(x i) / ↑(sz n)) * Complex.I)).re -/ ring_nf
      --> this : cs 1 (kz n ((pr (sz n)) x) i) = Real.cos (Real.pi * (2 * ↑(x i) / ↑(sz n)))
      grw [xx, this, Real.cos_le_one_sub_mul_cos_sq, a]
      --> ⊢ 8 * (|↑(x i)| / ↑(sz n)) ^ 2 ≤ 1 - (1 - 2 / Real.pi ^ 2 * (Real.pi * (2 * ↑(x i) / ↑(sz n))) ^ 2)
      · field_simp; rw [sq_abs]; /-> ⊢ 8 * ↑(x i) ^ 2 ≤ ↑(sz n) ^ 2 - (↑(sz n) ^ 2 - 2 ^ 3 * ↑(x i) ^ 2) -/ linarith
      --> ⊢ |Real.pi * (2 * ↑(x i) / ↑(sz n))| ≤ Real.pi
      · simpa [abs_div, abs_of_pos Real.pi_pos, Real.pi_pos, div_le_one p]
    --> h1 : 8 * ((↑r + 1) / ↑(sz n)) ^ 2 ≤ ∑ i, xx (kz n ((pr (sz n)) x) i)
    have h0 := lt_of_lt_of_le (a := 0) (by positivity) h1
    --> h0 : 0 < ∑ i, xx (kz n ((pr (sz n)) x) i)
    have h2 : mu n T (pr _ x) ≤ 5 / sz n ^ 3 / ∑ i, xx (kz n (pr _ x) i) := by
      have := (mu_ir n hT 1 (pr _ x)).trans (sum_le_sum fun i _ => mul_le_mul_of_nonneg_right (c := 5) (by
        --> a : ↑r + 1 ≤ |↑(x i✝)|;  b : 2 * |↑(x i✝)| ≤ ↑(sz n);  x✝ : i ∈ univ
        --> ⊢ rs T (TE n T 0) i * (1 i ^ 2 / 2) ≤ 5
        have := abs_le.1 ((TE0_prb n hT).abs (F := sp 0 * sp (uv i)) (c := 1) (by fun_prop) (by simp))
        --> this : -1 ≤ (TE n T 0) (sp 0 * sp (uv i)) ∧ (TE n T 0) (sp 0 * sp (uv i)) ≤ 1
        simp [rs]; linarith [h8 i]) (mul_nonneg (by positivity) (xx_pos _)))
      --> this : mu n T ((pr (sz n)) x) * (∑ i, 1 i * xx (kz n ((pr (sz n)) x) i)) ^ 2 ≤ ∑ i, 5 * ((↑(sz n) ^ 3)⁻¹ * xx (kz n ((pr (sz n)) x) i))
      simp [← mul_sum] at this
      --> this : mu n T ((pr (sz n)) x) * (∑ x_1, xx (kz n ((pr (sz n)) x) x_1)) ^ 2 ≤ 5 * ((↑(sz n) ^ 3)⁻¹ * ∑ x_1, xx (kz n ((pr (sz n)) x) x_1))
      field_simp at this ⊢; /-> this : (mu n T ((pr (sz n)) x) * ∑ x_1, xx (kz n ((pr (sz n)) x) x_1)) * ↑(sz n) ^ 3 ≤ 5  ⊢ (mu n T ((pr (sz n)) x) * ∑ x_1, xx (kz n ((pr (sz n)) x) x_1)) * ↑(sz n) ^ 3 ≤ 5 -/ linarith
    --> h2 : mu n T ((pr (sz n)) x) ≤ 5 / ↑(sz n) ^ 3 / ∑ i, xx (kz n ((pr (sz n)) x) i)
    have := q (pr _ x)
    --> this : 0 ≤ ∑ i, xx (kz n ((pr (sz n)) x) i)
    grw [h2, ← h1, ← h1]
    --> ⊢ 1.6 * ↑(sz n) * (5 / ↑(sz n) ^ 3 / (8 * ((↑r + 1) / ↑(sz n)) ^ 2) * (1 + s ^ 2 * (8 * ((↑r + 1) / ↑(sz n)) ^ 2))⁻¹) * 1 ≤ …
    field_simp; /-> ⊢ 1.6 * 5 * (↑(sz n) ^ 2 + (↑r + 1) ^ 2 * s ^ 2) ≤ 8 * (↑(sz n) ^ 2 + 8 * (↑r + 1) ^ 2 * s ^ 2) -/ linarith [show 0 ≤ s ^ 2 * (r + 1) ^ 2 by positivity]
  --> this : (∑ x ∈ box (n + 1), 1.6 * ↑(sz n) * (mu n T ((pr (sz n)) x) * (1 + s ^ 2 * ∑ i, xx (kz n ((pr (sz n)) x) i))⁻¹) * if x ∈ box (n + 1) then 1 else 0) ≤ (1.6 * ↑(sz n) * (mu n T ((pr (sz n)) 0) * (1 + s ^ 2 * ∑ i, xx (kz n ((pr (sz n)) 0) i))⁻¹) * if 0 ∈ box (n + 1) then 1 else 0) + 52 / (s / ↑(sz n)) - 52 / (s / ↑(sz n)) / (1 + s / ↑(sz n) * ↑(n + 1))
  grw [sub_le_self _ (by positivity), sum_congr rfl fun x hx => by rw [if_pos hx, mul_one], ← mul_sum] at this
  --> this : 1.6 * ↑(sz n) * ∑ i ∈ box (n + 1), mu n T ((pr (sz n)) i) * (1 + s ^ 2 * ∑ i_1, xx (kz n ((pr (sz n)) i) i_1))⁻¹ ≤ …
  rw [show (univ : Finset (TT n)) = (box (n + 1)).image (pr _) from (eq_univ_of_forall fun k => by
    --> k : TT n  ⊢ k ∈ image (⇑(pr (sz n))) (box (n + 1))
    choose x a b c using fun i => zrep n 0 (k i)
    --> x : Fin 3 → ℤ;  a : ∀ (i : Fin 3), -↑n ≤ x i;  b : ∀ (i : Fin 3), x i ≤ ↑n + 1
    --> c : ∀ (i : Fin 3), k i = 0 + ↑(x i)
    exact mem_image.2 ⟨x, mem_bx.2 (by grind), by ext; simp [c, pr_apply]⟩).symm]
  --> ⊢ ∑ k ∈ image (⇑(pr (sz n))) (box (n + 1)), mu n T k * (1 + s ^ 2 * ∑ i, xx (kz n k i))⁻¹ ≤ mu n T 0 + 33 / s
  refine (sum_image_le_of_nonneg fun k _ => by have := q k; have := mu_pos n hT k; positivity).trans
    (le_of_mul_le_mul_left (this.trans ?_) (by positivity))
  --> ⊢ (1.6 * ↑(sz n) * (mu n T ((pr (sz n)) 0) * (1 + s ^ 2 * ∑ i, xx (kz n ((pr (sz n)) 0) i))⁻¹) * if 0 ∈ box (n + 1) then 1 else 0) + 52 / (s / ↑(sz n)) ≤ 1.6 * ↑(sz n) * (mu n T 0 + 33 / s)
  simp [bx_zero, kz, xx, cs]; field_simp; /-> ⊢ 1.6 * mu n T 0 * s + 52 ≤ 1.6 * (mu n T 0 * s + 33) -/ linarith

omit hT in
lemma EE_some (T F) : EE (GG n) (tt n T 0) (rl some F) = EE (lat (pr (sz n))) (hom T) F := by
  have (F : Obs (TT n)) : ZZ (GG n) (tt n T 0) (rl some F) = ZZ (lat (pr (sz n))) (hom T) F := by
    rw [ZZ_def, ZZ_def, avg_def, ← Equiv.piOptionEquivProd.symm.sum_comp]
    --> ⊢ nrm (Option (TT n)) * ∑ i, ((rl some) F * wt (GG n) (tt n T 0)) (Equiv.piOptionEquivProd.symm i) = avg (F * wt (lat (pr (sz n))) (hom T))
    simp [avg_def, nrm, Fintype.sum_prod_type, wt_apply, Fintype.prod_prod_type, tt, bond, GG, lat, hom, rl_apply, sp, comp_def, Equiv.piOptionEquivProd]
    --> ⊢ (2 ^ (sz n ^ 3 + 1))⁻¹ * (2 * ∑ x, (F fun val => x val) * ∏ x_1, ∏ x_2, (1 + T x_2 * (sg (x x_1) * sg (x (x_1 + (pr (sz n)) (uv x_2)))))) = (2 ^ sz n ^ 3)⁻¹ * ∑ x, F x * ∏ x_1, ∏ x_2, (1 + T x_2 * (sg (x x_1) * sg (x (x_1 + (pr (sz n)) (uv x_2)))))
    ring
  rw [EE_def, EE_def, ← this, ← this, map_one (rl _)]

lemma Gam_tail {β} (e : T = th β) (h : ¬Ordered β) (h8 : ∀ i, T i + (T i)⁻¹ < 8) {s : ℝ} (hs : 0 < s) :
    Gam T (fun k => (1 + s ^ 2 * ∑ i, xx (k i))⁻¹) ≤ 35 / s := by
  classical
  simp [Ordered] at h
  --> h : ∀ (x : ℝ), 0 < x → ∃ x_1, magnetisation β x_1 < x
  obtain ⟨m, hm⟩ := h (1 / s) (by positivity)
  --> m : ℕ;  hm : magnetisation β m < 1 / s
  obtain ⟨N, hN⟩ := exists_nat_gt (#(box m) * s)
  --> N : ℕ;  hN : ↑(#(box m)) * s < ↑N
  refine le_of_tendsto (Lim_to (mu_prb · hT) (.inv₀ (by fun_prop) fun k => by
    --> k : KS  ⊢ 1 + s ^ 2 * ∑ i, xx (k i) ≠ 0
    have := sum_nonneg (s := univ) fun i _ => xx_pos (k i); positivity)) (UF_le ((eventually_ge_atTop (N + m + 2)).mono fun n hn => ?_))
  --> n : ℕ;  hn : N + m + 2 ≤ n
  --> ⊢ ((atoms (mu n T) (kz n)) fun k => (1 + s ^ 2 * ∑ i, xx (k i))⁻¹) ≤ 35 / s
  have ht : Ferro (hom (V := TT n) T) := fun _ => (hT _).imp_left le_of_lt
  have key (x) : gg n T x ≤ 1 / s + if x ∈ (box m).image (pr _) then 1 else 0 := by
    rw [gg, ← rl_sp some, ← rl_sp some, ← map_mul, EE_some]
    --> ⊢ (EE (lat (pr (sz n))) (hom T)) (sp 0 * sp x) ≤ 1 / s + if x ∈ image (⇑(pr (sz n))) (box m) then 1 else 0
    split_ifs with k
    --> k : x ∈ image (⇑(pr (sz n))) (box m)  ⊢ (EE (lat (pr (sz n))) (hom T)) (sp 0 * sp x) ≤ 1 / s + 1
    · grw [EE_le _ ht (H := 1) fun σ => le_of_abs_le (by simp), EE_one _ ht]; /-> ⊢ 1 ≤ 1 / s + 1 -/ simp [hs.le]
    --> k : x ∉ image (⇑(pr (sz n))) (box m)  ⊢ (EE (lat (pr (sz n))) (hom T)) (sp 0 * sp x) ≤ 1 / s + 0
    grw [add_zero, ← hm, mag_eq (pr (sz n)) (pr_inj (by rw [sz]; omega)) ht (by simp [hom, e]), le_div_iff₀ (pin_pos _ ht _),
      gks2 _ ht (.two _ _) (.pin _), mul_assoc, pin, ← mul_prod_erase _ _ (mem_compl.2 k), ← mul_assoc (sp x), mul_add, sp_sq, mul_one, add_comm]
  --> key : ∀ (x : TT n), gg n T x ≤ 1 / s + if x ∈ image (⇑(pr (sz n))) (box m) then 1 else 0
  have p := sz_pos n
  --> p : 0 < ↑(sz n)
  have : mu n T 0 ≤ 2 / s := by
    simp [mu, ch]
    --> ⊢ (∑ x, gg n T x) / ↑(sz n) ^ 3 ≤ 2 / s
    grw [key, sum_add_distrib, sum_boole, filter_univ_mem, card_image_le]
    --> ⊢ (∑ x, 1 / s + ↑(#(box m))) / ↑(sz n) ^ 3 ≤ 2 / s
    have : (N : ℝ) ≤ sz n ^ 3 := by norm_cast; /-> ⊢ N ≤ sz n ^ 3 -/ exact le_trans (by rw [sz]; omega) (Nat.le_self_pow (by simp) _)
    simp; field_simp; /-> ⊢ ↑(sz n) ^ 3 + s * ↑(#(box m)) ≤ ↑(sz n) ^ 3 * 2 -/ linarith
  grw [atoms_apply, mu_tail n hT h8 hs, this]; ring_nf; /-> ⊢ s⁻¹ * 35 ≤ s⁻¹ * 35 -/ rfl

end
end Is

end

section -- S.Far



/-! The two-point part of the certificate. -/
namespace Is
noncomputable section
open Finset hiding box
open Problem Function Filter Topology
set_option maxHeartbeats 300000
open Numerics

section
variable {X ι : Type} (Γ : (X → ℝ) →ₗ[ℝ] ℝ) (f g : X → ℝ)
lemma lin_mul (c) : Γ (fun k => c * f k) = c * Γ f := map_smul Γ c f
lemma lin_add : Γ (fun k => f k + g k) = Γ f + Γ g := map_add ..
lemma lin_sub : Γ (fun k => f k - g k) = Γ f - Γ g := map_sub ..
lemma lin_sum (s) (f : ι → X → ℝ) : Γ (fun k => ∑ i ∈ s, f i k) = ∑ i ∈ s, Γ (f i) := by rw [← sum_fn, map_sum]
end

def psi (i : ℕ) (z : Circle) := ∑ r ∈ range NF, FF i r * cs r z
def kern (t n m : ℕ) (z : Circle) := ∑ d ∈ range (nd t), sgn d * cs (↑(ps t d n + m) - 2 * NU) z
def UP (a b t : ℕ) (z : Circle) := ∑ n ∈ range NU, ∑ m ∈ range NU, UU t a n * UU t b m * kern t n m z
def Psi (u : ℕ) (k : KS) := ∏ a : Fin 3, psi (dg FD u a) (k a)
@[fun_prop] lemma cont_psi (i) : Continuous (psi i) := by unfold psi; /-> ⊢ Continuous fun z => ∑ r ∈ range NF, FF i r * cs (↑r) z -/ fun_prop
@[fun_prop] lemma cont_UP (a b t) : Continuous (UP a b t) := by unfold UP kern; /-> ⊢ Continuous fun z => ∑ n ∈ range NU, ∑ m ∈ range NU, UU t a n * UU t b m * ∑ d ∈ range (nd t), sgn d * cs (↑(ps t d n + m) - 2 * ↑NU) z -/ fun_prop
@[fun_prop] lemma cont_Psi (i) : Continuous (Psi i) := by unfold Psi; /-> ⊢ Continuous fun k => ∏ a, psi (dg FD i ↑a) (k a) -/ fun_prop

lemma abs_dot {s : Finset ℕ} {c f b : ℕ → ℝ} (h : ∀ i, |f i| ≤ b i) : |∑ i ∈ s, c i * f i| ≤ ∑ i ∈ s, |c i| * b i := by
  grw [abs_sum_le_sum_abs]; gcongr 1 with i; /-> i : ℕ;  a✝ : i ∈ s  ⊢ |c i * f i| ≤ |c i| * b i -/ grw [abs_mul, h]
lemma abs_cs (s : Finset ℕ) (c : ℕ → ℝ) (r : ℕ → ℤ) (z) : |∑ i ∈ s, c i * cs (r i) z| ≤ ∑ i ∈ s, |c i| :=
  (abs_dot fun _ => cs_abs ..).trans (by simp)
lemma abs_Psi (u k) : |Psi u k| ≤ ∏ a ∈ range 3, FN (dg FD u a) := by
  rw [Psi, abs_prod, prod_range]; gcongr; /-> x : Fin 3;  a✝ : x ∈ univ  ⊢ |psi (dg FD u ↑x) (k x)| ≤ FN (dg FD u ↑x) -/ apply abs_cs

lemma sum_win {o N R : ℕ} (h : o + N ≤ R) (f g : ℕ → ℝ) :
    ∑ r ∈ range R, (if o ≤ r ∧ r < o + N then f r else 0) * g r = ∑ n ∈ range N, f (o + n) * g (o + n) := by
  simp only [ite_zero_mul, ← sum_filter]
  --> ⊢ ∑ a ∈ range R with o ≤ a ∧ a < o + N, f a * g a = ∑ n ∈ range N, f (o + n) * g (o + n)
  rw [show {r ∈ range R | o ≤ r ∧ r < o + N} = Ico o (o + N) by grind, sum_Ico_eq_sum_range]; /-> ⊢ ∑ k ∈ range (o + N - o), f (o + k) * g (o + k) = ∑ n ∈ range N, f (o + n) * g (o + n) -/ simp

lemma UP_near (F : Facts) (a b t z) : |UP a b t z| ≤ UB a b t ∧ |UP a b t z - ∑ i ∈ range FD, CC t a b i * psi i z| ≤ UE a b t := by
  have e : UP a b t z = ∑ r ∈ range (4 * NU + 1), CV a b t r * cs (r - 2 * NU) z := by
    simp only [UP, kern, CV, mul_sum, sum_mul]
    --> ⊢ ∑ x ∈ range NU, ∑ m ∈ range NU, ∑ i ∈ range (nd t), UU t a x * UU t b m * (sgn i * cs (↑(ps t i x + m) - 2 * ↑NU) z) = ∑ x ∈ range (4 * NU + 1), ∑ x_1 ∈ range (nd t), ∑ i ∈ range NU, sgn x_1 * win t b (ps t x_1 i) x (UU t a i) * cs (↑x - 2 * ↑NU) z
    rw [sum_comm_cycle, ← sum_comm_cycle (u := range (4 * NU + 1))]
    --> ⊢ ∑ z_1 ∈ range (nd t), ∑ x ∈ range NU, ∑ y ∈ range NU, UU t a x * UU t b y * (sgn z_1 * cs (↑(ps t z_1 x + y) - 2 * ↑NU) z) = ∑ x ∈ range (nd t), ∑ y ∈ range NU, ∑ z_1 ∈ range (4 * NU + 1), sgn x * win t b (ps t x y) z_1 (UU t a y) * cs (↑z_1 - 2 * ↑NU) z
    congr! 2 with d hd n hn
    --> d : ℕ;  hd : d ∈ range (nd t);  n : ℕ;  hn : n ∈ range NU
    --> ⊢ ∑ y ∈ range NU, UU t a n * UU t b y * (sgn d * cs (↑(ps t d n + y) - 2 * ↑NU) z) = ∑ z_1 ∈ range (4 * NU + 1), sgn d * win t b (ps t d n) z_1 (UU t a n) * cs (↑z_1 - 2 * ↑NU) z
    simp only [mul_assoc, ← mul_sum, win]
    --> ⊢ UU t a n * ∑ i ∈ range NU, UU t b i * (sgn d * cs (↑(ps t d n + i) - 2 * ↑NU) z) = sgn d * ∑ i ∈ range (4 * NU + 1), (if ps t d n ≤ i ∧ i < ps t d n + NU then UU t a n * UU t b (i - ps t d n) else 0) * cs (↑i - 2 * ↑NU) z
    rw [sum_win (by clear * - hd hn; grind [ps, nd]), mul_sum, mul_sum]
    --> ⊢ ∑ i ∈ range NU, UU t a n * (UU t b i * …) = ∑ i ∈ range NU, sgn d * (UU t a n * UU t b (ps t d n + i - ps t d n) * cs (↑(ps t d n + i) - 2 * ↑NU) z)
    congr! 1; simp; /-> a✝ : x✝ ∈ range NU  ⊢ UU t a n * (UU t b x✝ * (sgn d * cs (↑(ps t d n) + ↑x✝ - 2 * ↑NU) z)) = sgn d * (UU t a n * UU t b x✝ * cs (↑(ps t d n) + ↑x✝ - 2 * ↑NU) z) -/ ring
  refine ⟨e ▸ abs_cs .., le_of_eq_of_le (congrArg _ ?_) (abs_cs _ _ (· - 2 * NU) z)⟩
  --> ⊢ … = ∑ i ∈ range (4 * NU + 1), (df a b t i + df a b t (4 * NU - i)) / 2 * cs (↑i - 2 * ↑NU) z
  trans ∑ r ∈ range (4 * NU + 1), df a b t r * cs (r - 2 * NU) z
  --> ⊢ UP a b t z - ∑ i ∈ range FD, CC t a b i * psi i z = ∑ r ∈ range (4 * NU + 1), df a b t r * cs (↑r - 2 * ↑NU) z
  · simp only [df, sub_mul, sum_sub_distrib, e]
    --> ⊢ ∑ r ∈ range (4 * NU + 1), CV a b t r * cs (↑r - 2 * ↑NU) z - … = ∑ x ∈ range (4 * NU + 1), CV a b t x * cs (↑x - 2 * ↑NU) z - ∑ x ∈ range (4 * NU + 1), (if 2 * NU ≤ x ∧ x < 2 * NU + NF then ∑ i ∈ range FD, CC t a b i * FF i (x - 2 * NU) else 0) * cs (↑x - 2 * ↑NU) z
    rw [sum_win (by have := F.2.2.1.2.2.1; /-> this : NF ≤ 2 * NU  ⊢ 2 * NU + NF ≤ 4 * NU + 1 -/ omega)]
    --> ⊢ … = … - ∑ n ∈ range NF, (∑ i ∈ range FD, CC t a b i * FF i (2 * NU + n - 2 * NU)) * cs (↑(2 * NU + n) - 2 * ↑NU) z
    simp [psi, mul_sum, sum_mul, mul_assoc]; /-> ⊢ ∑ i ∈ range FD, ∑ i_1 ∈ range NF, CC t a b i * (FF i i_1 * cs (↑i_1) z) = ∑ x ∈ range NF, ∑ x_1 ∈ range FD, CC t a b x_1 * (FF x_1 x * cs (↑x) z) -/ exact sum_comm
  --> ⊢ ∑ r ∈ range (4 * NU + 1), df a b t r * cs (↑r - 2 * ↑NU) z = …
  simp only [div_mul_eq_mul_div, ← sum_div, add_mul, sum_add_distrib]
  --> ⊢ … = (∑ x ∈ range (4 * NU + 1), df a b t x * cs (↑x - 2 * ↑NU) z + ∑ x ∈ range (4 * NU + 1), df a b t (4 * NU - x) * cs (↑x - 2 * ↑NU) z) / 2
  rw [eq_div_iff two_ne_zero, mul_two, add_right_inj, ← sum_flip]
  --> ⊢ ∑ r ∈ range (4 * NU + 1), df a b t (4 * NU - r) * cs (↑(4 * NU - r) - 2 * ↑NU) z = …
  congr! 2 with r hr
  --> r : ℕ;  hr : r ∈ range (4 * NU + 1)  ⊢ cs (↑(4 * NU - r) - 2 * ↑NU) z = cs (↑r - 2 * ↑NU) z
  rw [← cs_neg]; congr 1; rw [mem_range] at hr; /-> hr : r < 4 * NU + 1  ⊢ -(↑(4 * NU - r) - 2 * ↑NU) = ↑r - 2 * ↑NU -/ omega

lemma prod_near {ι : Type} (s : Finset ι) {x y b e : ι → ℝ} (h : ∀ i, |x i| ≤ b i ∧ |x i - y i| ≤ e i) :
    |∏ i ∈ s, x i - ∏ i ∈ s, y i| ≤ ∏ i ∈ s, (b i + e i) - ∏ i ∈ s, b i := by
  induction s using Finset.cons_induction with
  --> ⊢ |∏ i ∈ ∅, x i - ∏ i ∈ ∅, y i| ≤ ∏ i ∈ ∅, (b i + e i) - ∏ i ∈ ∅, b i
  | empty => simp
  | cons a s _ ih =>
    --> a : ι;  h✝ : a ∉ s;  ih : |∏ i ∈ s, x i - ∏ i ∈ s, y i| ≤ ∏ i ∈ s, (b i + e i) - ∏ i ∈ s, b i
    --> ⊢ |∏ i ∈ cons a s h✝, x i - ∏ i ∈ cons a s h✝, y i| ≤ ∏ i ∈ cons a s h✝, (b i + e i) - ∏ i ∈ cons a s h✝, b i
    have h1 : |∏ i ∈ s, x i| ≤ ∏ i ∈ s, b i := by rw [abs_prod]; gcongr; /-> h : ∀ (i : ι), |x✝ i| ≤ b i ∧ |x✝ i - y i| ≤ e i;  ih : |∏ i ∈ s, x✝ i - ∏ i ∈ s, y i| ≤ ∏ i ∈ s, (b i + e i) - ∏ i ∈ s, b i;  x : ι;  a✝ : x ∈ s  ⊢ |x✝ x| ≤ b x -/ exact (h _).1
    have h2 : |y a| ≤ b a + e a := by have := h a; clear * - this; /-> this : |x a| ≤ b a ∧ |x a - y a| ≤ e a -/ grind
    have h3 := (h a).2
    --> h3 : |x a - y a| ≤ e a
    have := (abs_nonneg _).trans h2; have := (abs_nonneg _).trans h3
    --> this✝ : 0 ≤ b a + e a;  this : 0 ≤ e a
    simp only [prod_cons]
    --> ⊢ |x a * ∏ i ∈ s, x i - y a * ∏ i ∈ s, y i| ≤ (b a + e a) * ∏ i ∈ s, (b i + e i) - b a * ∏ i ∈ s, b i
    grw [show ∀ X Y, x a * X - y a * Y = (x a - y a) * X + y a * (X - Y) by intros; ring, abs_add_le, abs_mul, abs_mul, h2, h3, h1, ih]
    --> ⊢ e a * ∏ i ∈ s, b i + (b a + e a) * (∏ i ∈ s, (b i + e i) - ∏ i ∈ s, b i) ≤ …
    linarith

lemma contract (n t : ℕ) (Z M : ℕ → ℕ → ℝ) (z) :
    ∑ i ∈ range (n * HD), ∑ j ∈ range (n * HD), Z i j * (M (i / HD) (j / HD) * ∑ x ∈ range FD, CC t (i % HD) (j % HD) x * psi x z) =
    ∑ x ∈ range FD, (∑ i ∈ range n, ∑ j ∈ range n, (∑ a ∈ range HD, ∑ b ∈ range HD, Z (i * HD + a) (j * HD + b) * CC t a b x) * M i j) * psi x z := by
  simp only [mul_sum, sum_mul]
  --> ⊢ ∑ x ∈ range (n * HD), ∑ x_1 ∈ range (n * HD), ∑ i ∈ range FD, Z x x_1 * (M (x / HD) (x_1 / HD) * (CC t (x % HD) (x_1 % HD) i * psi i z)) = ∑ x ∈ range FD, ∑ x_1 ∈ range n, ∑ x_2 ∈ range n, ∑ x_3 ∈ range HD, ∑ i ∈ range HD, Z (x_1 * HD + x_3) (x_2 * HD + i) * CC t x_3 i x * M x_1 x_2 * psi x z
  rw [sum_comm_cycle]; congr! 1
  --> a✝ : x✝ ∈ range FD
  --> ⊢ ∑ x ∈ range (n * HD), ∑ y ∈ range (n * HD), Z x y * (M (x / HD) (y / HD) * (CC t (x % HD) (y % HD) x✝ * psi x✝ z)) = ∑ x ∈ range n, ∑ x_1 ∈ range n, ∑ x_2 ∈ range HD, ∑ i ∈ range HD, Z (x * HD + x_2) (x_1 * HD + i) * CC t x_2 i x✝ * M x x_1 * psi x✝ z
  simp only [sum_comm (s := range n) (t := range HD) (f := fun _ _ => ∑ _ ∈ range HD, _ * _)]
  --> ⊢ … = ∑ x ∈ range n, ∑ y ∈ range HD, ∑ x_1 ∈ range n, ∑ x_2 ∈ range HD, Z (x * HD + y) (x_1 * HD + x_2) * CC t y x_2 x✝ * M x x_1 * psi x✝ z
  rw [sum_flat n]; congr! 1
  --> a✝¹ : x✝¹ ∈ range FD;  a✝ : x✝ ∈ range (n * HD)
  --> ⊢ ∑ y ∈ range (n * HD), Z x✝ y * (M (x✝ / HD) (y / HD) * (CC t (x✝ % HD) (y % HD) x✝¹ * psi x✝¹ z)) = ∑ x ∈ range n, ∑ x_1 ∈ range HD, Z (x✝ / HD * HD + x✝ % HD) (x * HD + x_1) * CC t (x✝ % HD) x_1 x✝¹ * M (x✝ / HD) x * psi x✝¹ z
  rw [sum_flat n]; congr! 1
  --> a✝² : x✝² ∈ range FD;  a✝¹ : x✝¹ ∈ range (n * HD)
  --> ⊢ Z x✝¹ x✝ * (M (x✝¹ / HD) (x✝ / HD) * (CC t (x✝¹ % HD) (x✝ % HD) x✝² * psi x✝² z)) = Z (x✝¹ / HD * HD + x✝¹ % HD) (x✝ / HD * HD + x✝ % HD) * CC t (x✝¹ % HD) (x✝ % HD) x✝² * M (x✝¹ / HD) (x✝ / HD) * psi x✝² z
  simp only [Nat.div_add_mod']; /-> ⊢ … = Z x✝¹ x✝ * CC t (x✝¹ % HD) (x✝ % HD) x✝² * M (x✝¹ / HD) (x✝ / HD) * psi x✝² z -/ ring

def QP (f : ℕ) : KS → ℝ := ∑ i ∈ range (HD * HD * HD), ∑ j ∈ range (HD * HD * HD),
  ZT f (max i j) (min i j) • fun k => ∏ a : Fin 3, UP (dg HD i (2 - a)) (dg HD j (2 - a)) (ty f a) (k a)

lemma QP_le (F : Facts) (f k) : QP f k ≤ (∑ u ∈ range NQ, Q3 f u • Psi u) k := by
  obtain ⟨d0, d1, -, d2, -⟩ := F.2.2.1
  --> d0 : 0 < D0;  d1 : D0 ≤ NF;  d2 : 0 < FD
  trans ∑ i ∈ range (HD * HD * HD), ∑ j ∈ range (HD * HD * HD), ZT f (max i j) (min i j) *
    ∏ a : Fin 3, ∑ x ∈ range FD, CC (ty f a) (dg HD i (2 - a)) (dg HD j (2 - a)) x * psi x (k a) + QE f
  --> ⊢ QP f k ≤ ∑ i ∈ range (HD * HD * HD), ∑ j ∈ range (HD * HD * HD), ZT f (max i j) (min i j) * ∏ a, ∑ x ∈ range FD, CC (ty f ↑a) (dg HD i (2 - ↑a)) (dg HD j (2 - ↑a)) x * psi x (k a) + QE f
  · simp only [QP, QE, Finset.sum_apply, ← sum_add_distrib, prod_range]
    gcongr
    --> x : ℕ;  a✝¹ : x ∈ range (HD * HD * HD);  c : ℕ;  a✝ : c ∈ range (HD * HD * HD)  ⊢ (long)
    grw [← prod_near _ fun a => UP_near F _ _ _ (k a), ← abs_mul, ← le_abs_self]
    --> ⊢ (ZT f (max x c) (min x c) • fun k => ∏ a, UP (dg HD x (2 - ↑a)) (dg HD c (2 - ↑a)) (ty f ↑a) (k a)) k ≤ ZT f (max x c) (min x c) * ∏ a, ∑ x_1 ∈ range FD, CC (ty f ↑a) (dg HD x (2 - ↑a)) (dg HD c (2 - ↑a)) x_1 * psi x_1 (k a) + ZT f (max x c) (min x c) * (∏ i, UP (dg HD x (2 - ↑i)) (dg HD c (2 - ↑i)) (ty f ↑i) (k i) - ∏ i, ∑ i_1 ∈ range FD, CC (ty f ↑i) (dg HD x (2 - ↑i)) (dg HD c (2 - ↑i)) i_1 * psi i_1 (k i))
    simp [mul_sub]
  --> ⊢ ∑ i ∈ range (HD * HD * HD), ∑ j ∈ range (HD * HD * HD), ZT f (max i j) (min i j) * ∏ a, ∑ x ∈ range FD, CC (ty f ↑a) (dg HD i (2 - ↑a)) (dg HD j (2 - ↑a)) x * psi x (k a) + QE f ≤ (∑ u ∈ range NQ, Q3 f u • Psi u) k
  simp [Q3, add_mul, sum_add_distrib, NQ, d2, show Psi 0 k = 1 by simp [Psi, dg, psi, FF, d0, d0.trans_le d1]]
  --> ⊢ … ≤ ∑ x ∈ range (FD * FD * FD), (∑ a ∈ range HD, ∑ b ∈ range HD, Q2 f a b (dg FD x 1) (dg FD x 2) * CC (ty f 0) a b (dg FD x 0)) * Psi x k
  simp [Psi, Fin.prod_univ_three, dg]
  rw [contract _ _ _ fun i j => (∑ x ∈ range FD, CC (ty f 0) (i / HD) (j / HD) x * psi x (k 0)) * ∑ x ∈ range FD, CC (ty f 1) (i % HD) (j % HD) x * psi x (k 1)]
  simp only [contract _ _ _ fun i j => ∑ x ∈ range FD, CC (ty f 0) i j x * psi x (k 0), ← Q1.eq_1, ← Q2.eq_1]
  --> ⊢ ∑ x ∈ range FD, (∑ x_1 ∈ range FD, (∑ x_2 ∈ range HD, ∑ x_3 ∈ range HD, Q2 f x_2 x_3 x_1 x * ∑ x ∈ range FD, CC (ty f 0) x_2 x_3 x * psi x (k 0)) * psi x_1 (k 1)) * psi x (k 2) ≤ ∑ x ∈ range (FD * FD * FD), (∑ x_1 ∈ range HD, ∑ x_2 ∈ range HD, Q2 f x_1 x_2 (x / FD % FD) (x / FD / FD) * CC (ty f 0) x_1 x_2 (x % FD)) * (psi (x % FD) (k 0) * psi (x / FD % FD) (k 1) * psi (x / FD / FD) (k 2))
  simp only [mul_sum, sum_mul, sum_comm_cycle (s := range HD) (u := range FD)]
  --> ⊢ ∑ x ∈ range FD, ∑ x_1 ∈ range FD, ∑ x_2 ∈ range FD, ∑ x_3 ∈ range HD, ∑ i ∈ range HD, Q2 f x_3 i x_1 x * (CC (ty f 0) x_3 i x_2 * psi x_2 (k 0)) * psi x_1 (k 1) * psi x (k 2) ≤ ∑ x ∈ range (FD * FD * FD), ∑ x_1 ∈ range HD, ∑ i ∈ range HD, Q2 f x_1 i (x / FD % FD) (x / FD / FD) * CC (ty f 0) x_1 i (x % FD) * …
  rw [sum_flat, sum_flat]; simp only [mul_assoc]; rfl

lemma QP_pos (F : Facts) {f} (hf : f < 32) (Γ : (KS → ℝ) →ₗ[ℝ] ℝ) (w : ℝ) (h : ∀ v : (Fin 3 → Fin NU) → ℝ, 0 ≤ ∑ n, ∑ m, v n * v m *
    (Γ (fun k => ∏ a : Fin 3, kern (ty f a) (n a) (m a) (k a)) + w * ∏ a, if n a = m a then if ty f a < 2 ∨ ty f a = 2 ∧ (n a).1 = 0 then 1 else 0 else 0)) :
    0 ≤ Γ (QP f) + w * Q0 f := by
  simp only [QP, Q0, map_sum, map_smul, smul_eq_mul, mul_sum, ← sum_add_distrib, mul_left_comm w, ← mul_add, prod_range]
  --> ⊢ 0 ≤ ∑ x ∈ range (HD * HD * HD), ∑ x_1 ∈ range (HD * HD * HD), ZT f (max x x_1) (min x x_1) * ((Γ fun k => ∏ a, UP (dg HD x (2 - ↑a)) (dg HD x_1 (2 - ↑a)) (ty f ↑a) (k a)) + w * ∏ i, U0 (dg HD x (2 - ↑i)) (dg HD x_1 (2 - ↑i)) (ty f ↑i))
  refine psd_dot (F.2.1 f hf) fun v => (h fun n => ∑ i, v i * ∏ a : Fin 3, UU (ty f a) (dg HD i (2 - a)) (n a)).trans_eq ?_
  --> v : Fin (HD * HD * HD) → ℝ  ⊢ (long)
  simp only [sum_mul_sum]; simp only [sum_mul]
  rw [sum_comm_cycle]; congr! 1 with i
  --> i : Fin (HD * HD * HD);  a✝ : i ∈ univ  ⊢ (long)
  rw [sum_comm_cycle]; congr! 1 with j
  --> j : Fin (HD * HD * HD);  a✝ : j ∈ univ  ⊢ (long)
  have e (a b t) : U0 a b t = ∑ n : Fin NU, ∑ m : Fin NU, UU t a n * UU t b m * if n = m then if t < 2 ∨ t = 2 ∧ n.1 = 0 then 1 else 0 else 0 := by
    simp [U0, sum_range]
  have (c : (Fin 3 → Fin NU) → (Fin 3 → Fin NU) → ℝ) (f : _ → _ → KS → ℝ) : Γ (fun k => ∑ n, ∑ m, c n m * f n m k) = ∑ n, ∑ m, c n m * Γ (f n m) := by
    simp only [lin_sum, lin_mul]
  simp only [UP, e, sum_range, Fintype.prod_sum, prod_mul_distrib, this, mul_sum, ← sum_add_distrib]
  congr! 2; /-> x✝¹ : Fin 3 → Fin NU;  a✝¹ : x✝¹ ∈ univ;  x✝ : Fin 3 → Fin NU;  a✝ : x✝ ∈ univ  ⊢ (long) -/ ring

lemma kern_lt {t} (h : t < 2) (n : Fin NU) (m z) : kern t n m z = cs (m - n) z := by
  simp [kern, nd, h.ne, sgn, ps, h]; congr 1; /-> ⊢ ↑(2 * NU - ↑n) + ↑m - 2 * ↑NU = ↑m - ↑↑n -/ omega

lemma QI_pos (F : Facts) (k) : 0 ≤ ∑ u ∈ range NQ, QI u * Psi u k := by
  simp only [QI, sum_mul]; rw [sum_comm]
  --> ⊢ 0 ≤ ∑ y ∈ range 8, ∑ x ∈ range NQ, Q3 (24 + y) x * Psi x k
  refine sum_nonneg fun f hf => le_trans ?_ ((QP_le F (24 + f) k).trans (by simp))
  --> f : ℕ;  hf : f ∈ range 8  ⊢ 0 ≤ QP (24 + f) k
  refine (QP_pos F (f := 24 + f) (by grind) (.proj k) 0 fun v => ?_).trans (by simp)
  --> v : (Fin 3 → Fin NU) → ℝ
  --> ⊢ 0 ≤ ∑ n, ∑ m, v n * v m * (((LinearMap.proj k) fun k => ∏ a, kern (ty (24 + f) ↑a) (↑(n a)) (↑(m a)) (k a)) + 0 * ∏ a, if n a = m a then if ty (24 + f) ↑a < 2 ∨ ty (24 + f) ↑a = 2 ∧ ↑(n a) = 0 then 1 else 0 else 0)
  have (a : Fin 3) (n : Fin NU) (m z) : kern (ty (24 + f) a) n m z = ∑ b, ![Real.cos, Real.sin] b (m * Complex.arg z) * ![Real.cos, Real.sin] b (n * Complex.arg z) := by
    rw [kern_lt (by grind [ty])]; /-> ⊢ cs (↑m - ↑↑n) z = ∑ b, ![Real.cos, Real.sin] b (↑m * (↑z).arg) * ![Real.cos, Real.sin] b (↑↑n * (↑z).arg) -/ simp [cs_eq, sub_mul, Real.cos_sub]
  simp only [this, zero_mul, add_zero, LinearMap.proj_apply, Fintype.prod_sum, prod_mul_distrib, mul_sum]
  --> ⊢ 0 ≤ ∑ x, ∑ x_1, ∑ i, v x * v x_1 * ((∏ x, ![Real.cos, Real.sin] (i x) (↑↑(x_1 x) * (↑(k x)).arg)) * ∏ x_2, ![Real.cos, Real.sin] (i x_2) (↑↑(x x_2) * (↑(k x_2)).arg))
  rw [sum_comm_cycle]
  --> ⊢ 0 ≤ ∑ z, ∑ x, ∑ y, v x * v y * ((∏ x, ![Real.cos, Real.sin] (z x) (↑↑(y x) * (↑(k x)).arg)) * ∏ x_1, ![Real.cos, Real.sin] (z x_1) (↑↑(x x_1) * (↑(k x_1)).arg))
  refine sum_nonneg fun b _ => (mul_self_nonneg (∑ n, v n * ∏ a, ![Real.cos, Real.sin] (b a) (n a * Complex.arg (k a)))).trans_eq ?_
  --> b : Fin 3 → Fin (Nat.succ 0).succ;  x✝ : b ∈ univ
  --> ⊢ (∑ n, v n * ∏ a, ![Real.cos, Real.sin] (b a) (↑↑(n a) * (↑(k a)).arg)) * ∑ n, v n * ∏ a, ![Real.cos, Real.sin] (b a) (↑↑(n a) * (↑(k a)).arg) = ∑ x, ∑ y, v x * v y * ((∏ x, ![Real.cos, Real.sin] (b x) (↑↑(y x) * (↑(k x)).arg)) * ∏ x_1, ![Real.cos, Real.sin] (b x_1) (↑↑(x x_1) * (↑(k x_1)).arg))
  rw [sum_mul_sum]; congr! 2; /-> x✝¹ : Fin 3 → Fin NU;  a✝¹ : x✝¹ ∈ univ;  x✝ : Fin 3 → Fin NU;  a✝ : x✝ ∈ univ  ⊢ (v x✝¹ * ∏ a, ![Real.cos, Real.sin] (b a) (↑↑(x✝¹ a) * (↑(k a)).arg)) * (v x✝ * ∏ a, ![Real.cos, Real.sin] (b a) (↑↑(x✝ a) * (↑(k a)).arg)) = v x✝¹ * v x✝ * ((∏ x, ![Real.cos, Real.sin] (b x) (↑↑(x✝ x) * (↑(k x)).arg)) * ∏ x, ![Real.cos, Real.sin] (b x) (↑↑(x✝¹ x) * (↑(k x)).arg)) -/ ring

lemma QR_pos (F : Facts) (c : Fin 3) {f} (hf : f < 8) : 0 ≤ ∑ u ∈ range NQ, Q3 (c * 8 + f) u * Gam TN (Psi u) + rs TN (om TN) c * Q0 (c * 8 + f) := by
  have hT := TN_adm F
  --> hT : Adm TN
  have h := om_st hT
  --> h : St TN (om TN)
  refine (QP_pos F (f := c * 8 + f) (by omega) (Gam TN) _ fun v => ?_).trans
    (add_le_add (((Gam_prb hT).le (by unfold QP; fun_prop) (by fun_prop) (QP_le F _)).trans (by simp)) le_rfl)
  --> v : (Fin 3 → Fin NU) → ℝ
  --> ⊢ 0 ≤ ∑ n, ∑ m, v n * v m * (((Gam TN) fun k => ∏ a, kern (ty (↑c * 8 + f) ↑a) (↑(n a)) (↑(m a)) (k a)) + rs TN (om TN) c * ∏ a, if n a = m a then if ty (↑c * 8 + f) ↑a < 2 ∨ ty (↑c * 8 + f) ↑a = 2 ∧ ↑(n a) = 0 then 1 else 0 else 0)
  refine (h.sf c (ty (c * 8 + f) c - 2) _ v (fun n => {fun a => ((n a).1 : ℤ)}) (by simp)).trans_eq ?_
  --> ⊢ ∑ a, ∑ b, v a * v b * Sf TN (om TN) c (ty (↑c * 8 + f) ↑c - 2) {fun a_1 => ↑↑(a a_1)} {fun a => ↑↑(b a)} = …
  congr! 3 with n _ m
  --> n : Fin 3 → Fin NU;  a✝¹ : n ∈ univ;  m : Fin 3 → Fin NU;  a✝ : m ∈ univ
  --> ⊢ Sf TN (om TN) c (ty (↑c * 8 + f) ↑c - 2) {fun a => ↑↑(n a)} {fun a => ↑↑(m a)} = … + …
  have tr (x y : Site) : om TN (sp x * sp y) = GF (om TN) (y - x) := by rw [GF, ← h.aff (fun _ => false) x (sp 0 * _)]; /-> ⊢ (om TN) (sp x * sp y) = (om TN) ((rl (aff (fun x => false) x)) (sp 0 * sp (y - x))) -/ simp
  have e (d) (x y : Site) : om TN (Kr TN c d {x} {y}) = GF (om TN) (y - rf c d x) + if d = 1 ∧ y c = 0 ∧ y = x then rs TN (om TN) c else 0 := by
    simp only [Kr, prod_filter, prod_singleton, mem_singleton, ← tr]
    --> ⊢ (om TN) (sp (rf c d x) * sp y * if d = 1 ∧ y c = 0 ∧ y = x then (TN c + (TN c)⁻¹) • (sp y * sp (y + uv c)) - 1 else 1) = (om TN) (sp (rf c d x) * sp y) + …
    split_ifs with k; swap; /-> k : ¬(d = 1 ∧ y c = 0 ∧ y = x)  ⊢ (om TN) (sp (rf c d x) * sp y * 1) = (om TN) (sp (rf c d x) * sp y) + 0 -/ simp
    --> k : d = 1 ∧ y c = 0 ∧ y = x
    --> ⊢ (om TN) (sp (rf c d x) * sp y * (… - 1)) = (om TN) (sp (rf c d x) * sp y) + rs TN (om TN) c
    obtain ⟨rfl, k, rfl⟩ := k
    --> k : y c = 0  ⊢ (om TN) (sp (rf c 1 y) * sp y * …) = (om TN) (sp (rf c 1 y) * sp y) + rs TN (om TN) c
    rw [show rf c 1 y = y + uv c by ext; simp [rf, uv_apply]; grind, mul_comm (sp _), mul_sub, mul_smul_comm, mul_mul_mul_comm]
    --> ⊢ (om TN) ((TN c + (TN c)⁻¹) • (sp y * sp y * (sp (y + uv c) * sp (y + uv c))) - sp y * sp (y + uv c) * 1) = (om TN) (sp y * sp (y + uv c)) + rs TN (om TN) c
    simp [rs, tr, h.one]; /-> ⊢ TN c + (TN c)⁻¹ - GF (om TN) (uv c) = GF (om TN) (uv c) + (TN c + (TN c)⁻¹ - 2 * GF (om TN) (uv c)) -/ ring
  have t1 (a : Fin 3) (h : a ≠ c) : ty (c * 8 + f) a < 2 := by rw [ty, if_neg] <;> omega
  have t2 : ty (c * 8 + f) c = 2 ∨ ty (c * 8 + f) c = 3 := by rw [ty, if_pos] <;> omega
  generalize ty (c * 8 + f) = t at t1 t2
  --> t : ℕ → ℕ;  t1 : ∀ (a : Fin 3), a ≠ c → t ↑a < 2;  t2 : t ↑c = 2 ∨ t ↑c = 3
  --> ⊢ Sf TN (om TN) c (t ↑c - 2) {fun a => ↑↑(n a)} {fun a => ↑↑(m a)} = ((Gam TN) fun k => ∏ a, kern (t ↑a) (↑(n a)) (↑(m a)) (k a)) + rs TN (om TN) c * ∏ a, if n a = m a then if t ↑a < 2 ∨ t ↑a = 2 ∧ ↑(n a) = 0 then 1 else 0 else 0
  simp only [Sf, e, GF, ← Gam_mom hT, Fin.prod_univ_succAbove _ c, kern_lt (t1 _ (c.succAbove_ne _)), funext_iff, c.forall_iff_succAbove]
  have k2 (z) : kern 2 (n c) (m c) z = cs (m c - (1 - n c)) z - cs (m c + n c) z := by
    have := (n c).2
    --> this : ↑(n c) < NU
    simp [kern, nd, sum_range_succ, sgn, ps, ← sub_eq_add_neg]; /-> ⊢ cs (↑(2 * NU + ↑(n c) - 1) + ↑↑(m c) - 2 * ↑NU) z - cs (2 * ↑NU + ↑↑(n c) + ↑↑(m c) - 2 * ↑NU) z = … -/ congr 2 <;> omega
  have k3 (z) : kern 3 (n c) (m c) z = cs (m c + n c) z := by simp [kern, nd, sgn, ps]; /-> ⊢ cs (2 * ↑NU + ↑↑(n c) + ↑↑(m c) - 2 * ↑NU) z = cs (↑↑(m c) + ↑↑(n c)) z -/ ring_nf
  rcases t2 with k | k <;> simp [k, k2, k3, rf, t1, sub_mul, lin_sub]
  --> k : t ↑c = 2  ⊢ (long)
  clear * -; grind

def yy (z : Circle) := 1 - xx z / 2
lemma L1_yy (m r : ℕ) : L1 (fun z => cs r z * yy z ^ m) = (2 * m).choose (m + r) / 4 ^ m := by
  induction m generalizing r with
  --> ⊢ (L1 fun z => cs (↑r) z * yy z ^ 0) = ↑((2 * 0).choose (0 + r)) / 4 ^ 0
  | zero => simp only [pow_zero, mul_one, L1_cs, Nat.cast_eq_zero]; /-> ⊢ (if r = 0 then 1 else 0) = ↑((2 * 0).choose (0 + r)) / 1 -/ cases r <;> simp
  | succ m ih =>
    --> ih : ∀ (r : ℕ), (L1 fun z => cs (↑r) z * yy z ^ m) = ↑((2 * m).choose (m + r)) / 4 ^ m
    --> ⊢ (L1 fun z => cs (↑r) z * yy z ^ (m + 1)) = ↑((2 * (m + 1)).choose (m + 1 + r)) / 4 ^ (m + 1)
    have (z : _) : cs r z * yy z ^ (m + 1) = 4⁻¹ * (cs ↑(r + 1) z * yy z ^ m + 2 * (cs r z * yy z ^ m) + cs (r - 1) z * yy z ^ m) := by
      simp [pow_succ, yy, xx, cs_eq, add_mul, sub_mul, Real.cos_add, Real.cos_sub]; ring
    simp only [this, lin_mul, lin_add, ih, mul_add_one 2 m]
    --> ⊢ 4⁻¹ * (↑((2 * m).choose (m + (r + 1))) / 4 ^ m + 2 * (↑((2 * m).choose (m + r)) / 4 ^ m) + L1 fun k => cs (↑r - 1) k * yy k ^ m) = ↑((2 * m + 2).choose (m + 1 + r)) / 4 ^ (m + 1)
    obtain _ | r := r
    --> this : ∀ (z : Circle), cs (↑0) z * yy z ^ (m + 1) = 4⁻¹ * (cs (↑(0 + 1)) z * yy z ^ m + 2 * (cs (↑0) z * yy z ^ m) + cs (↑0 - 1) z * yy z ^ m)
    --> ⊢ 4⁻¹ * (↑((2 * m).choose (m + (0 + 1))) / 4 ^ m + 2 * (↑((2 * m).choose (m + 0)) / 4 ^ m) + L1 fun k => cs (↑0 - 1) k * yy k ^ m) = ↑((2 * m + 2).choose (m + 1 + 0)) / 4 ^ (m + 1)
    · rw [Nat.cast_zero, zero_sub, cs_neg, ← Nat.cast_one (R := ℤ), ih, Nat.choose_succ_succ' _ m, ← Nat.choose_symm_half, Nat.choose_succ_succ']
      --> ⊢ 4⁻¹ * (… + ↑((2 * m).choose (m + 1)) / 4 ^ m) = ↑((2 * m).choose m + (2 * m).choose (m + 1) + ((2 * m).choose m + (2 * m).choose (m + 1))) / 4 ^ (m + 1)
      simp; /-> ⊢ 4⁻¹ * (↑((2 * m).choose (m + 1)) / 4 ^ m + 2 * (↑((2 * m).choose m) / 4 ^ m) + ↑((2 * m).choose (m + 1)) / 4 ^ m) = (↑((2 * m).choose m) + ↑((2 * m).choose (m + 1)) + (↑((2 * m).choose m) + ↑((2 * m).choose (m + 1)))) / 4 ^ (m + 1) -/ ring
    --> this : ∀ (z : Circle), cs (↑(r + 1)) z * yy z ^ (m + 1) = 4⁻¹ * (cs (↑(r + 1 + 1)) z * yy z ^ m + 2 * (cs (↑(r + 1)) z * yy z ^ m) + cs (↑(r + 1) - 1) z * yy z ^ m)
    --> ⊢ 4⁻¹ * (↑((2 * m).choose (m + (r + 1 + 1))) / 4 ^ m + 2 * (↑((2 * m).choose (m + (r + 1))) / 4 ^ m) + L1 fun k => cs (↑(r + 1) - 1) k * yy k ^ m) = ↑((2 * m + 2).choose (m + 1 + (r + 1))) / 4 ^ (m + 1)
    · rw [Nat.cast_succ, add_sub_cancel_right, ih, show m + 1 + (r + 1) = m + r + 1 + 1 by ring]
      --> ⊢ 4⁻¹ * (… + ↑((2 * m).choose (m + r)) / 4 ^ m) = ↑((2 * m + 2).choose (m + r + 1 + 1)) / 4 ^ (m + 1)
      simp [Nat.choose_succ_succ']; /-> ⊢ … = (↑((2 * m).choose (m + r)) + ↑((2 * m).choose (m + r + 1)) + (↑((2 * m).choose (m + r + 1)) + ↑((2 * m).choose (m + r + 1 + 1)))) / 4 ^ (m + 1) -/ ring_nf

lemma BN_eq (w d r) : BN w d r = L1 fun z => cs r z * yy z ^ (ex w + d) := by
  rw [L1_yy]
  --> ⊢ BN w d r = ↑((2 * (ex w + d)).choose (ex w + d + r)) / 4 ^ (ex w + d)
  induction r with
  --> ⊢ BN w d 0 = ↑((2 * (ex w + d)).choose (ex w + d + 0)) / 4 ^ (ex w + d)
  | zero => rw [BN]; generalize ex w + d = m; /-> m : ℕ  ⊢ (if 0 = 0 then ↑(2 * m).factorial / ↑m.factorial ^ 2 / 4 ^ m else BN w d (0 - 1) * ↑(m + 1 - 0) / ↑m) = ↑((2 * m).choose m) / 4 ^ m -/ simp [two_mul, Nat.cast_add_choose, sq]
  | succ r ih =>
    --> ih : BN w d r = ↑((2 * (ex w + d)).choose (ex w + d + r)) / 4 ^ (ex w + d)
    --> ⊢ BN w d (r + 1) = ↑((2 * (ex w + d)).choose (ex w + d + (r + 1))) / 4 ^ (ex w + d)
    rw [BN, if_neg (by simp), Nat.add_sub_cancel, ih]
    --> ⊢ ↑((2 * (ex w + d)).choose (ex w + d + r)) / 4 ^ (ex w + d) * ↑(ex w + d + 1 - (r + 1)) / ↑(ex w + d + (r + 1)) = …
    generalize ex w + d = m
    --> m : ℕ
    --> ⊢ ↑((2 * m).choose (m + r)) / 4 ^ m * ↑(m + 1 - (r + 1)) / ↑(m + (r + 1)) = ↑((2 * m).choose (m + (r + 1))) / 4 ^ m
    field_simp; norm_cast
    --> ⊢ (2 * m).choose (m + r) * (m + 1 - (r + 1)) = (m + (r + 1)) * (2 * m).choose (m + (r + 1))
    rw [mul_comm (m + _), ← add_assoc, Nat.choose_succ_right_eq]; congr 1; /-> ⊢ m + 1 - (r + 1) = 2 * m - (m + r) -/ omega

lemma LX_eq (w i) {d} (h : d < 2) : LX w d i = L1 fun z => yy z ^ ex w * (xx z ^ d * psi i z) := by
  simp only [LX, BN_eq, psi, mul_sum, mul_left_comm _ (FF _ _), lin_sum, lin_mul]
  --> ⊢ (∑ x ∈ range NF, FF i x * if d = 0 then L1 fun z => cs (↑x) z * yy z ^ (ex w + 0) else 2 * ((L1 fun z => cs (↑x) z * yy z ^ (ex w + 0)) - L1 fun z => cs (↑x) z * yy z ^ (ex w + 1))) = ∑ x ∈ range NF, FF i x * L1 fun k => yy k ^ ex w * (xx k ^ d * cs (↑x) k)
  congr! 2
  --> a✝ : x✝ ∈ range NF
  --> ⊢ (if d = 0 then L1 fun z => cs (↑x✝) z * yy z ^ (ex w + 0) else 2 * ((L1 fun z => cs (↑x✝) z * yy z ^ (ex w + 0)) - L1 fun z => cs (↑x✝) z * yy z ^ (ex w + 1))) = L1 fun k => yy k ^ ex w * (xx k ^ d * cs (↑x✝) k)
  interval_cases d <;> simp [← lin_sub, ← lin_mul] <;> congr! 2 <;> unfold yy <;> ring

def maj (j a : ℕ) (z : Circle) := if PM j a < MM then ∑ m ∈ range (PM j a), PO j a m * (yy z ^ ex m - yy z ^ ex 0) + yy z ^ ex 0
  else yy z ^ ex (PM j a) + Real.exp (ex (PM j a) - 2 * SG j * AA a) * yy z ^ ex 0
@[fun_prop] lemma cont_maj (j a) : Continuous (maj j a) := by unfold maj yy; /-> ⊢ Continuous fun z => if PM j a < MM then ∑ m ∈ range (PM j a), PO j a m * ((1 - xx z / 2) ^ ex m - (1 - xx z / 2) ^ ex 0) + (1 - xx z / 2) ^ ex 0 else (1 - xx z / 2) ^ ex (PM j a) + Real.exp (↑(ex (PM j a)) - 2 * SG j * AA a) * (1 - xx z / 2) ^ ex 0 -/ split_ifs <;> fun_prop
lemma LP_eq (j a i) {d} (h : d < 2) : LP j a d i = L1 fun z => maj j a z * (xx z ^ d * psi i z) := by
  unfold LP maj; /-> ⊢ (if PM j a < MM then ∑ m ∈ range (PM j a), PO j a m * (LX m d i - LX 0 d i) + LX 0 d i else LX (PM j a) d i + Real.exp (↑(ex (PM j a)) - 2 * SG j * AA a) * LX 0 d i) = L1 fun z => (if PM j a < MM then ∑ m ∈ range (PM j a), PO j a m * (yy z ^ ex m - yy z ^ ex 0) + yy z ^ ex 0 else yy z ^ ex (PM j a) + Real.exp (↑(ex (PM j a)) - 2 * SG j * AA a) * yy z ^ ex 0) * (xx z ^ d * psi i z) -/ split_ifs <;> simp only [LX_eq _ _ h, add_mul, sum_mul, sub_mul, mul_assoc, lin_sum, lin_add, lin_mul, lin_sub]

lemma le_maj {j a} (z) (h : 0 ≤ 2 * SG j * AA a) (m0 : 0 < MM) : Real.exp (-(SG j * (AA a * xx z))) ≤ maj j a z := by
  obtain ⟨y0, y1⟩ : 0 ≤ yy z ∧ yy z ≤ 1 := by have := abs_le.1 (cs_abs 1 z); unfold yy xx; /-> this : -1 ≤ cs 1 z ∧ cs 1 z ≤ 1  ⊢ 0 ≤ 1 - (1 - cs 1 z) / 2 ∧ 1 - (1 - cs 1 z) / 2 ≤ 1 -/ constructor <;> linarith
  rw [show -(SG j * (AA a * xx z)) = -(2 * SG j * AA a) + 2 * SG j * AA a * yy z by rw [yy]; /-> ⊢ -(SG j * (AA a * xx z)) = -(2 * SG j * AA a) + 2 * SG j * AA a * (1 - xx z / 2) -/ ring]
  --> ⊢ Real.exp (-(2 * SG j * AA a) + 2 * SG j * AA a * yy z) ≤ maj j a z
  simp only [maj, PO, show ex 0 = 0 from if_pos m0, pow_zero, mul_one]
  --> ⊢ … ≤ if PM j a < MM then ∑ m ∈ range (PM j a), (if m < PM j a ∧ PM j a < MM then Real.exp (-(2 * SG j * AA a)) * (2 * SG j * AA a) ^ m / ↑m.factorial else 0) * (yy z ^ ex m - 1) + 1 else yy z ^ ex (PM j a) + Real.exp (↑(ex (PM j a)) - 2 * SG j * AA a)
  generalize 2 * SG j * AA a = l, yy z = y at *
  --> l y : ℝ;  h : 0 ≤ l;  y0 : 0 ≤ y;  y1 : y ≤ 1
  --> ⊢ Real.exp (-l + l * y) ≤ if PM j a < MM then ∑ m ∈ range (PM j a), (if m < PM j a ∧ PM j a < MM then Real.exp (-l) * l ^ m / ↑m.factorial else 0) * (y ^ ex m - 1) + 1 else y ^ ex (PM j a) + Real.exp (↑(ex (PM j a)) - l)
  split_ifs with k
  --> k : PM j a < MM  ⊢ Real.exp (-l + l * y) ≤ …
  · have (y : _) := (Real.exp_eq_exp_ℝ ▸ NormedSpace.expSeries_div_hasSum_exp (l * y)).mul_left (Real.exp (-l))
    --> this : ∀ (y : ℝ), HasSum (fun i => Real.exp (-l) * ((l * y) ^ i / ↑i.factorial)) (Real.exp (-l) * Real.exp (l * y))
    have := sum_le_hasSum (range (PM j a)) (fun _ _ => sub_nonneg.2 (by gcongr)) ((this 1).sub (this y))
    --> this : ∑ i ∈ range (PM j a), (Real.exp (-l) * ((l * 1) ^ i / ↑i.factorial) - …) ≤ Real.exp (-l) * Real.exp (l * 1) - Real.exp (-l) * Real.exp (l * y)
    simp only [← Real.exp_add, mul_one, neg_add_cancel, Real.exp_zero] at this
    --> this : ∑ x ∈ range (PM j a), (Real.exp (-l) * (l ^ x / ↑x.factorial) - Real.exp (-l) * ((l * y) ^ x / ↑x.factorial)) ≤ 1 - Real.exp (-l + l * y)
    grw [le_sub_comm.1 this, sub_eq_neg_add, ← sum_neg_distrib]
    --> ⊢ ∑ x ∈ range (PM j a), -(Real.exp (-l) * (l ^ x / ↑x.factorial) - Real.exp (-l) * ((l * y) ^ x / ↑x.factorial)) + 1 ≤ …
    gcongr with m hm
    --> m : ℕ;  hm : m ∈ range (PM j a)
    --> ⊢ -(Real.exp (-l) * (l ^ m / ↑m.factorial) - Real.exp (-l) * ((l * y) ^ m / ↑m.factorial)) ≤ …
    rw [mem_range] at hm
    --> hm : m < PM j a
    simp only [ex, hm, k, hm.trans k, and_self, if_true]; apply le_of_eq; /-> ⊢ … = … * (y ^ m - 1) -/ ring
  --> k : ¬PM j a < MM  ⊢ Real.exp (-l + l * y) ≤ y ^ ex (PM j a) + Real.exp (↑(ex (PM j a)) - l)
  generalize ex (PM j a) = m
  --> m : ℕ  ⊢ Real.exp (-l + l * y) ≤ y ^ m + Real.exp (↑m - l)
  obtain k | k := le_or_gt (l * y) m
  --> k : l * y ≤ ↑m
  · exact le_add_of_nonneg_of_le (by positivity) (Real.exp_le_exp.2 (by linarith))
  --> k : ↑m < l * y
  have y0 : 0 < y := pos_of_mul_pos_right (m.cast_nonneg.trans_lt k) h
  refine le_add_of_le_of_nonneg ?_ (by positivity)
  --> ⊢ Real.exp (-l + l * y) ≤ y ^ m
  grw [← Real.le_log_iff_exp_le (by positivity), Real.log_pow, ← Real.one_sub_inv_le_log_of_pos y0]
  --> ⊢ -l + l * y ≤ ↑m * (1 - y⁻¹)
  field_simp; /-> ⊢ l * y * (-1 + y) ≤ ↑m * (y - 1) -/ nlinarith

lemma trapez {E : ℝ} (hE : 0 ≤ E) {s : ℕ → ℝ} (h0 : s 0 = 0) {n} (h : ∀ j < n, 0 ≤ s j ∧ s j ≤ s (j + 1)) : 1 ≤ E ^ 2 * ∑ j ∈ range n,
    (s (j + 1) ^ 2 - s j ^ 2) / 4 * (Real.exp (-(s j * E)) + Real.exp (-(s (j + 1) * E))) + (1 + s n * E) * Real.exp (-(s n * E)) := by
  induction n with
  --> h : ∀ j < 0, 0 ≤ s j ∧ s j ≤ s (j + 1)
  --> ⊢ 1 ≤ E ^ 2 * ∑ j ∈ range 0, … + (1 + s 0 * E) * Real.exp (-(s 0 * E))
  | zero => simp [h0]
  | succ n ih =>
    --> ih : (∀ j < n, 0 ≤ s j ∧ s j ≤ s (j + 1)) → 1 ≤ E ^ 2 * ∑ j ∈ range n, (s (j + 1) ^ 2 - s j ^ 2) / 4 * (Real.exp (-(s j * E)) + Real.exp (-(s (j + 1) * E))) + (1 + s n * E) * Real.exp (-(s n * E))
    --> h : ∀ j < n + 1, 0 ≤ s j ∧ s j ≤ s (j + 1)
    --> ⊢ 1 ≤ E ^ 2 * ∑ j ∈ range (n + 1), … + (1 + s (n + 1) * E) * Real.exp (-(s (n + 1) * E))
    refine (ih fun j hj => h j (by omega)).trans ?_
    --> ⊢ E ^ 2 * ∑ j ∈ range n, … + (1 + s n * E) * Real.exp (-(s n * E)) ≤ E ^ 2 * ∑ j ∈ range (n + 1), (s (j + 1) ^ 2 - s j ^ 2) / 4 * (Real.exp (-(s j * E)) + Real.exp (-(s (j + 1) * E))) + …
    obtain ⟨a, b⟩ := h n (by simp)
    --> a : 0 ≤ s n;  b : s n ≤ s (n + 1)
    obtain ⟨d, d0, e⟩ := exists_nonneg_add_of_le b
    --> d : ℝ;  d0 : 0 ≤ d;  e : s n + d = s (n + 1)
    rw [sum_range_succ, ← e, show -(s n * E) = -((s n + d) * E) + d * E by ring, Real.exp_add]
    --> ⊢ … + (1 + s n * E) * (Real.exp (-((s n + d) * E)) * Real.exp (d * E)) ≤ E ^ 2 * (∑ x ∈ range n, (s (x + 1) ^ 2 - s x ^ 2) / 4 * (Real.exp (-(s x * E)) + Real.exp (-(s (x + 1) * E))) + ((s n + d) ^ 2 - s n ^ 2) / 4 * (Real.exp (-((s n + d) * E)) * Real.exp (d * E) + Real.exp (-((s n + d) * E)))) + (1 + (s n + d) * E) * Real.exp (-((s n + d) * E))
    have := Real.le_log_one_add_of_nonneg (sub_nonneg.2 (Real.one_le_exp (mul_nonneg d0 hE)))
    --> this : 2 * (Real.exp (d * E) - 1) / (Real.exp (d * E) - 1 + 2) ≤ Real.log (1 + (Real.exp (d * E) - 1))
    rw [add_sub_cancel, Real.log_exp, div_le_iff₀ (by linarith [(d * E).exp_pos])] at this
    --> this : 2 * (Real.exp (d * E) - 1) ≤ d * E * (Real.exp (d * E) - 1 + 2)
    linarith [mul_le_mul_of_nonneg_left this (a := Real.exp (-((s n + d) * E)) * (2 * s n * E + 2 + d * E)) (by positivity)]

lemma QI_le (F : Facts) {β} (e : TN = th β) (h : ¬Ordered β) : ∑ u ∈ range NQ, QI u * Gam TN (Psi u) ≤
    ∑ c, rs TN (om TN) c * (AA c ^ 2 / 2) * ∑ j ∈ range NS, (SG (j + 1) ^ 2 - SG j ^ 2) / 4 * (LV j c + LV (j + 1) c) +
    2 * (∑ u ∈ range NQ, |QI u| * ∏ a ∈ range 3, FN (dg FD u a)) * (35 / 10 ^ 9) := by
  have hT := TN_adm F
  --> hT : Adm TN
  obtain ⟨-, -, -, -, m0, s0, s1, hs, ha⟩ := F.2.2.1
  --> m0 : 0 < MM;  s0 : SG 0 = 0;  s1 : 1000000000000000000 ≤ SG NS
  --> hs : ∀ j < NS, 0 ≤ SG j ∧ SG j ≤ SG (j + 1);  ha : ∀ a < 3, 1 ≤ AA a ∧ 0 < TH a ∧ TH a < 1 ∧ CT a < 8
  let Q (k) := ∑ u ∈ range NQ, QI u * Psi u k
  have Q0 (k) : 0 ≤ Q k := QI_pos F k
  have Q1 (k) : Q k ≤ _ := le_of_abs_le (abs_dot (abs_Psi · k))
  --> Q1 : ∀ (k : KS), Q k ≤ ∑ i ∈ range NQ, |QI i| * ∏ a ∈ range 3, FN (dg FD i a)
  generalize ∑ u ∈ range NQ, |QI u| * _ = B at Q1 ⊢
  --> B : ℝ;  Q1 : ∀ (k : KS), Q k ≤ B  ⊢ … ≤ … + 2 * B * (35 / 10 ^ 9)
  have B0 := (Q0 1).trans (Q1 1)
  --> B0 : 0 ≤ B
  let f (k : KS) := ∑ j ∈ range NS, (SG (j + 1) ^ 2 - SG j ^ 2) / 4 * (∏ a : Fin 3, maj j a (k a) + ∏ a : Fin 3, maj (j + 1) a (k a))
  have c0 (j) (hj : j ∈ range NS) : 0 ≤ (SG (j + 1) ^ 2 - SG j ^ 2) / 4 := by obtain ⟨_, _⟩ := hs j (mem_range.1 hj); /-> left✝ : 0 ≤ SG j;  right✝ : SG j ≤ SG (j + 1) -/ nlinarith
  have f1 (k : KS) : ∑ j ∈ range NS, (SG (j + 1) ^ 2 - SG j ^ 2) / 4 *
      (Real.exp (-(SG j * ∑ a : Fin 3, AA a * xx (k a))) + Real.exp (-(SG (j + 1) * ∑ a : Fin 3, AA a * xx (k a)))) ≤ f k := by
    simp only [mul_sum, ← sum_neg_distrib, Real.exp_sum, f]
    --> ⊢ ∑ x ∈ range NS, (SG (x + 1) ^ 2 - SG x ^ 2) / 4 * (∏ x_1, Real.exp (-(SG x * (AA ↑x_1 * xx (k x_1)))) + ∏ x_1, Real.exp (-(SG (x + 1) * (AA ↑x_1 * xx (k x_1))))) ≤ ∑ j ∈ range NS, (SG (j + 1) ^ 2 - SG j ^ 2) / 4 * (∏ a, maj j (↑a) (k a) + ∏ a, maj (j + 1) (↑a) (k a))
    gcongr with j hj a _ a
    --> j : ℕ;  hj : j ∈ range NS  ⊢ 0 ≤ (SG (j + 1) ^ 2 - SG j ^ 2) / 4
    · exact c0 j hj
    --> j : ℕ;  hj : j ∈ range NS;  a : Fin 3;  a✝ : a ∈ univ
    --> ⊢ Real.exp (-(SG j * (AA ↑a * xx (k a)))) ≤ maj j (↑a) (k a)
    all_goals exact le_maj _ (by obtain ⟨_, _⟩ := hs j (mem_range.1 hj); nlinarith [(ha a a.2).1]) m0
  have x0 (k : KS) : 0 ≤ ∑ i, xx (k i) := sum_nonneg fun _ _ => xx_pos _
  have a := Gam_ir hT (AA ·) (f := fun k => f k * Q k) (by fun_prop) fun k =>
    mul_nonneg (le_trans (sum_nonneg fun j hj => mul_nonneg (c0 j hj) (by positivity)) (f1 k)) (Q0 k)
  --> a : ((Gam TN) fun k => (∑ i, AA ↑i * xx (k i)) ^ 2 * (f k * Q k)) ≤ ∑ i, rs TN (om TN) i * (AA ↑i ^ 2 / 2) * L3 fun k => xx (k i) * (f k * Q k)
  refine le_trans ?_ (add_le_add (a.trans_eq ?_) (mul_le_mul_of_nonneg_left
    (Gam_tail hT e h (fun i => by simpa [CT] using (ha i i.2).2.2.2) (by simp)) (by positivity)))
  --> ⊢ … ≤ ((Gam TN) fun k => (∑ i, AA ↑i * xx (k i)) ^ 2 * (f k * Q k)) + 2 * B * (Gam TN) fun k => (1 + (10 ^ 9) ^ 2 * ∑ i, xx (k i))⁻¹
  · rw [← lin_mul (Gam _), ← lin_add]
    --> ⊢ … ≤ (Gam TN) fun k => … + 2 * B * …
    simp only [← lin_mul (Gam _), ← lin_sum]
    --> ⊢ ((Gam TN) fun k => ∑ i ∈ range NQ, QI i * Psi i k) ≤ …
    refine (Gam_prb hT).le (by fun_prop) (by fun_prop (disch := intro k; have := x0 k; positivity)) fun k => ?_
    --> k : KS  ⊢ ∑ i ∈ range NQ, QI i * Psi i k ≤ …
    have E1 : ∑ i, xx (k i) ≤ ∑ a : Fin 3, AA a * xx (k a) := sum_le_sum fun a _ => le_mul_of_one_le_left (xx_pos _) (ha a a.2).1
    have x0 := x0 k
    --> x0 : 0 ≤ ∑ i, xx (k i)
    have E0 := x0.trans E1
    --> E0 : 0 ≤ ∑ a, AA ↑a * xx (k a)
    have t := trapez E0 s0 hs
    --> t : 1 ≤ (∑ a, AA ↑a * xx (k a)) ^ 2 * ∑ j ∈ range NS, (SG (j + 1) ^ 2 - SG j ^ 2) / 4 * (Real.exp (-(SG j * ∑ a, AA ↑a * xx (k a))) + Real.exp (-(SG (j + 1) * ∑ a, AA ↑a * xx (k a)))) + (1 + SG NS * ∑ a, AA ↑a * xx (k a)) * Real.exp (-(SG NS * ∑ a, AA ↑a * xx (k a)))
    grw [f1 k] at t
    --> t : 1 ≤ (∑ a, AA ↑a * xx (k a)) ^ 2 * f k + …
    generalize ∑ a : Fin 3, AA a * xx (k a) = E at t E0 E1
    --> E : ℝ;  t : 1 ≤ E ^ 2 * f k + (1 + SG NS * E) * Real.exp (-(SG NS * E));  E0 : 0 ≤ E
    --> E1 : ∑ i, xx (k i) ≤ E
    --> ⊢ ∑ i ∈ range NQ, QI i * Psi i k ≤ E ^ 2 * (f k * Q k) + 2 * B * (1 + (10 ^ 9) ^ 2 * ∑ i, xx (k i))⁻¹
    have S0 : 0 ≤ SG NS := by linarith
    have : (1 + SG NS * E) * Real.exp (-(SG NS * E)) ≤ 2 * (1 + (10 ^ 9) ^ 2 * ∑ i, xx (k i))⁻¹ := by
      grw [E1, show (10 ^ 9) ^ 2 ≤ SG NS by linarith, Real.exp_neg]
      --> ⊢ (1 + SG NS * E) * (Real.exp (SG NS * E))⁻¹ ≤ 2 * (1 + SG NS * E)⁻¹
      field_simp; /-> ⊢ (1 + SG NS * E) ^ 2 ≤ Real.exp (SG NS * E) * 2 -/ linarith [Real.quadratic_le_exp_of_nonneg (mul_nonneg S0 E0)]
    grw [this] at t
    --> t : 1 ≤ E ^ 2 * f k + 2 * (1 + (10 ^ 9) ^ 2 * ∑ i, xx (k i))⁻¹
    grw [← Q1 k]
    --> ⊢ ∑ i ∈ range NQ, QI i * Psi i k ≤ E ^ 2 * (f k * Q k) + 2 * Q k * (1 + (10 ^ 9) ^ 2 * ∑ i, xx (k i))⁻¹
    linarith [mul_le_mul_of_nonneg_left t (Q0 k)]
  --> ⊢ (∑ i, rs TN (om TN) i * (AA ↑i ^ 2 / 2) * L3 fun k => xx (k i) * (f k * Q k)) = …
  congr! 2 with c
  --> c : Fin 3;  a✝ : c ∈ univ  ⊢ (L3 fun k => xx (k c) * (f k * Q k)) = …
  have (j : ℕ) : LV j c = L3 fun k => xx (k c) * (∏ a : Fin 3, maj j a (k a)) * Q k := by
    simp only [Q, LV, mul_sum, mul_left_comm _ (QI _), lin_sum, lin_mul, prod_range]
    --> ⊢ ∑ x ∈ range NQ, QI x * ∏ i, LP j (↑i) (if ↑i = ↑c then 1 else 0) (dg FD x ↑i) = ∑ x ∈ range NQ, QI x * L3 fun k => (xx (k c) * ∏ a, maj j (↑a) (k a)) * Psi x k
    congr! 2
    --> a✝ : x✝ ∈ range NQ
    --> ⊢ ∏ i, LP j (↑i) (if ↑i = ↑c then 1 else 0) (dg FD x✝ ↑i) = L3 fun k => (xx (k c) * ∏ a, maj j (↑a) (k a)) * Psi x✝ k
    rw [prod_congr rfl fun _ _ => LP_eq _ _ _ (by split_ifs <;> simp), ← L3_prod _ (by fun_prop)]
    --> ⊢ (L3 fun k => ∏ i, maj j (↑i) (k i) * ((xx (k i) ^ if ↑i = ↑c then 1 else 0) * psi (dg FD x✝ ↑i) (k i))) = …
    simp only [prod_mul_distrib, Fin.val_inj, prod_pow_boole, mem_univ, if_true]
    --> ⊢ (L3 fun k => (∏ x, maj j (↑x) (k x)) * ((∏ x, xx (k x) ^ if x = c then 1 else 0) * ∏ x, psi (dg FD x✝ ↑x) (k x))) = …
    congr! 2; simp [Psi]; /-> a✝ : x✝¹ ∈ range NQ;  x✝ : KS  ⊢ (∏ x, maj j (↑x) (x✝ x)) * (xx (x✝ c) * ∏ x, psi (dg FD x✝¹ ↑x) (x✝ x)) = (xx (x✝ c) * ∏ x, maj j (↑x) (x✝ x)) * ∏ x, psi (dg FD x✝¹ ↑x) (x✝ x) -/ ring
  simp only [this, ← lin_add, ← lin_mul, ← lin_sum, f, sum_mul, mul_sum]
  --> ⊢ (L3 fun k => ∑ i ∈ range NS, xx (k c) * ((SG (i + 1) ^ 2 - SG i ^ 2) / 4 * (∏ a, maj i (↑a) (k a) + ∏ a, maj (i + 1) (↑a) (k a)) * Q k)) = L3 fun k => ∑ i ∈ range NS, (SG (i + 1) ^ 2 - SG i ^ 2) / 4 * ((xx (k c) * ∏ a, maj i (↑a) (k a)) * Q k + (xx (k c) * ∏ a, maj (i + 1) (↑a) (k a)) * Q k)
  congr! 3; /-> x✝¹ : KS;  x✝ : ℕ;  a✝ : x✝ ∈ range NS  ⊢ xx (x✝¹ c) * ((SG (x✝ + 1) ^ 2 - SG x✝ ^ 2) / 4 * (∏ a, maj x✝ (↑a) (x✝¹ a) + ∏ a, maj (x✝ + 1) (↑a) (x✝¹ a)) * Q x✝¹) = (SG (x✝ + 1) ^ 2 - SG x✝ ^ 2) / 4 * ((xx (x✝¹ c) * ∏ a, maj x✝ (↑a) (x✝¹ a)) * Q x✝¹ + (xx (x✝¹ c) * ∏ a, maj (x✝ + 1) (↑a) (x✝¹ a)) * Q x✝¹) -/ ring

theorem far_cert (F : Facts) {β} (e : TN = th β) (k : RES 4 < OB 4) : Ordered β := by
  by_contra h
  --> h : ¬Ordered β  ⊢ False
  have hT := TN_adm F
  --> hT : Adm TN
  have h1 := QI_le F e h
  --> h1 : ∑ u ∈ range NQ, QI u * (Gam TN) (Psi u) ≤ ∑ c, rs TN (om TN) c * (AA ↑c ^ 2 / 2) * ∑ j ∈ range NS, (SG (j + 1) ^ 2 - SG j ^ 2) / 4 * (LV j ↑c + LV (j + 1) ↑c) + (2 * ∑ u ∈ range NQ, |QI u| * ∏ a ∈ range 3, FN (dg FD u a)) * (35 / 10 ^ 9)
  have h2 := sum_nonneg (s := univ) fun c _ => sum_nonneg fun f hf => QR_pos F c (mem_range.1 hf)
  --> h2 : 0 ≤ ∑ i, ∑ i_1 ∈ range 8, (∑ u ∈ range NQ, Q3 (↑i * 8 + i_1) u * (Gam TN) (Psi u) + rs TN (om TN) i * Q0 (↑i * 8 + i_1))
  have h3 := local_cert F (om_st hT) (t := 4) (by simp)
  --> h3 : (∑ u ∈ range NQ, FC 4 u * GF (om TN) fun x => ↑(dg FD u ↑x)) + (∑ c, FE 4 ↑c * GF (om TN) (uv c) + FE 4 3 * (om TN) (sp 0) + FE 4 4) + ∑ j ∈ range (PAR 12), ∑ r ∈ range 4, FG 4 j r * (om TN) (gw j r) ≤ RES 4
  simp only [show ∀ j r, FG 4 j r = 0 by simp [FG], zero_mul, sum_const_zero, add_zero] at h3
  --> h3 : (∑ u ∈ range NQ, FC 4 u * GF (om TN) fun x => ↑(dg FD u ↑x)) + (∑ c, FE 4 ↑c * GF (om TN) (uv c) + FE 4 3 * (om TN) (sp 0) + FE 4 4) ≤ RES 4
  have h4 : ∑ u ∈ range NQ, QT u * Gam TN (Psi u) ≤ ∑ u ∈ range NQ, FC 4 u * GF (om TN) (dg FD u ·) +
      ∑ u ∈ range NQ, |if loc u = 0 then QT u else 0| * ∏ a ∈ range 3, FN (dg FD u a) := by
    grw [← abs_dot fun u => (Gam_prb hT).abs (cont_Psi u) (abs_Psi u), ← le_abs_self, ← sum_add_distrib]
    --> ⊢ … ≤ ∑ x ∈ range NQ, ((FC 4 x * GF (om TN) fun x_1 => ↑(dg FD x ↑x_1)) + (if loc x = 0 then QT x else 0) * (Gam TN) (Psi x))
    gcongr with u
    --> u : ℕ;  a✝ : u ∈ range NQ
    --> ⊢ QT u * (Gam TN) (Psi u) ≤ (FC 4 u * GF (om TN) fun x => ↑(dg FD u ↑x)) + (if loc u = 0 then QT u else 0) * (Gam TN) (Psi u)
    by_cases k : loc u = 0 <;> simp [FC, k]
    --> k : ¬loc u = 0  ⊢ QT u * (Gam TN) (Psi u) ≤ QT u * GF (om TN) fun x => ↑(dg FD u ↑x)
    rw [GF, ← Gam_mom hT]; apply le_of_eq; unfold Psi; congr! 4 with _ a
    --> x✝ : KS;  a : Fin 3;  a✝ : a ∈ univ  ⊢ psi (dg FD u ↑a) (x✝ a) = cs (↑(dg FD u ↑a)) (x✝ a)
    have : dg FD u a < D0 := by simp [loc] at k; /-> k : dg FD u 0 < D0 ∧ dg FD u 1 < D0 ∧ dg FD u 2 < D0 -/ fin_cases a <;> simp [k]
    simp [psi, FF, this, this.trans_le F.2.2.1.2.1]
  simp only [sum_add_distrib, ← mul_sum] at h2
  --> h2 : 0 ≤ ∑ x, ∑ x_1 ∈ range 8, ∑ u ∈ range NQ, Q3 (↑x * 8 + x_1) u * (Gam TN) (Psi u) + ∑ x, rs TN (om TN) x * ∑ i ∈ range 8, Q0 (↑x * 8 + i)
  rw [sum_comm_cycle] at h2
  --> h2 : 0 ≤ ∑ z ∈ range NQ, ∑ x, ∑ y ∈ range 8, Q3 (↑x * 8 + y) z * (Gam TN) (Psi z) + …
  nth_rw 1 [sum_congr rfl fun u _ => by rw [QT, sum_range]] at h4
  --> h4 : ∑ u ∈ range NQ, (∑ i, ∑ f ∈ range 8, Q3 (↑i * 8 + f) u - QI u) * (Gam TN) (Psi u) ≤ …
  simp only [sub_mul, sum_sub_distrib, sum_mul] at h4
  --> h4 : ∑ x ∈ range NQ, ∑ x_1, ∑ i ∈ range 8, Q3 (↑x_1 * 8 + i) x * (Gam TN) (Psi x) - ∑ x ∈ range NQ, QI x * (Gam TN) (Psi x) ≤ …
  simp only [FE, ERR, RC, TN, if_true, Fin.is_lt, sum_range (n := 3), CT, one_div, GF, rs] at h1 h2 h3 h4
  --> h1 : … ≤ ∑ c, (TH ↑c + (TH ↑c)⁻¹ - 2 * (om TN) (sp 0 * sp (uv c))) * (AA ↑c ^ 2 / 2) * … + …
  --> h2 : 0 ≤ … + ∑ x, (TH ↑x + (TH ↑x)⁻¹ - 2 * (om TN) (sp 0 * sp (uv x))) * ∑ i ∈ range 8, Q0 (↑x * 8 + i)
  --> h4 : … ≤ ∑ u ∈ range NQ, FC 4 u * (om TN) (sp 0 * sp fun x => ↑(dg FD u ↑x)) + …
  generalize ∑ u ∈ range NQ, ∑ c : Fin 3, (_ : ℝ) = X at h2 h4
  --> X : ℝ
  --> h2 : 0 ≤ X + ∑ x, (TH ↑x + (TH ↑x)⁻¹ - 2 * (om TN) (sp 0 * sp (uv x))) * ∑ i ∈ range 8, Q0 (↑x * 8 + i)
  --> h4 : X - ∑ x ∈ range NQ, QI x * (Gam TN) (Psi x) ≤ ∑ u ∈ range NQ, FC 4 u * (om TN) (sp 0 * sp fun x => ↑(dg FD u ↑x)) + ∑ u ∈ range NQ, |if loc u = 0 then QT u else 0| * ∏ a ∈ range 3, FN (dg FD u a)
  simp only [Fin.sum_univ_three, Nat.reduceLT, Nat.reduceEqDiff, if_false] at h1 h2 h3
  --> h2 : 0 ≤ X + ((TH ↑0 + (TH ↑0)⁻¹ - 2 * (om TN) (sp 0 * sp (uv 0))) * ∑ i ∈ range 8, Q0 (↑0 * 8 + i) + (TH ↑1 + (TH ↑1)⁻¹ - 2 * (om TN) (sp 0 * sp (uv 1))) * ∑ i ∈ range 8, Q0 (↑1 * 8 + i) + (TH ↑2 + (TH ↑2)⁻¹ - 2 * (om TN) (sp 0 * sp (uv 2))) * ∑ i ∈ range 8, Q0 (↑2 * 8 + i))
  linarith

end
end Is

end

section -- S.Up


/-! The upper bound. -/
open Finset hiding box
open Problem Function Filter Topology
set_option maxHeartbeats 300000
open Numerics Is
theorem main : Facts → Upper (0.303467) := fun F => by
  --> ⊢ Upper 0.303467
  obtain ⟨a, b⟩ := F.2.2.2.2.2.2.1
  --> a : RES 4 < OB 4;  b : ∀ a < 3, DT a = 0
  refine csInf_le ⟨0, by rintro _ (rfl | h); simp; exact h.1⟩ (.inr ⟨by norm_num, far_cert F (funext fun i => ?_) a⟩)
  --> i : Fin 3  ⊢ TN i = th 0.303467 i
  rw [TN, TH, b i i.2, T1, th, tanh_eq]
  --> ⊢ 1 - 2 / (Real.exp (2 * (0.303467 * (↑(4 - ↑i) / 4))) + 1) + 0 = 1 - 2 / (Real.exp (2 * (0.303467 * coupling i)) + 1)
  fin_cases i <;> norm_num [coupling]


end
```
